# Effect of the nuclear size in C₂H₇NO: bounds proved in Lean

## Problem

I want rigorous lower and upper bounds on the rise in the ground-state energy of the molecule C₂H₇NO (SMILES COCN) when its oxygen nucleus at (-0.901, 0.94, 0) is a uniformly charged ball of radius 0.0000571 bohr instead of a point, in hartree. The Hamiltonian is the nonrelativistic Coulomb one, with fixed nuclei. The Lean file below gives their positions in bohr. No other nucleus changes from a point. Each energy is the infimum over states of every spin.

## Result

The exact value is between 0 and 0.000021697624.

## The claim in Lean 4

```lean
import Mathlib

open MeasureTheory

abbrev Space := EuclideanSpace ℝ (Fin 3)

/-- `N` quantum particles: their masses, their potential energy, and a condition on their wave function. -/
structure Particles (N : ℕ) where
  mass : Fin N → ℝ
  potential : (Fin N → Space) → ℝ
  Allowed : ((Fin N → Space) → ℝ) → Prop

def Particles.IsState {N : ℕ} (S : Particles N) (ψ : (Fin N → Space) → ℝ) : Prop :=
  ContDiff ℝ (⊤ : ℕ∞) ψ ∧ HasCompactSupport ψ ∧ S.Allowed ψ ∧ ∫ x, ψ x ^ 2 = 1

noncomputable def kinetic {N : ℕ} (mass : Fin N → ℝ) (ψ : (Fin N → Space) → ℝ)
    (x : Fin N → Space) : ℝ :=
  ∑ i, ∑ k, fderiv ℝ ψ x (Pi.single i (EuclideanSpace.single k 1)) ^ 2 / (2 * mass i)

noncomputable def Particles.energy {N : ℕ} (S : Particles N) (ψ : (Fin N → Space) → ℝ) : ℝ :=
  ∫ x, (kinetic S.mass ψ x + S.potential x * ψ x ^ 2)

noncomputable def Particles.groundEnergy {N : ℕ} (S : Particles N) : ℝ :=
  sInf (S.energy '' {ψ | S.IsState ψ})

/-- The Pauli principle for electrons, of which the first `up` have spin up and the rest spin down. -/
def Pauli {N : ℕ} (up : ℕ) (ψ : (Fin N → Space) → ℝ) : Prop :=
  ∀ i j : Fin N, i ≠ j → (i.val < up ↔ j.val < up) → ∀ x, ψ (x ∘ Equiv.swap i j) = -ψ x

/-- The Coulomb energy of electrons at `x`, among nuclei given as (charge, position). -/
noncomputable def coulomb {N : ℕ} (nuclei : List (ℝ × Space)) (x : Fin N → Space) : ℝ :=
  ∑ i, ((∑ j ∈ Finset.Iio i, 1 / ‖x i - x j‖) - (nuclei.map fun n => n.1 / ‖x i - n.2‖).sum)

/-- The Coulomb repulsion of the nuclei, with each pair counted once. -/
noncomputable def nuclearRepulsion : List (ℝ × Space) → ℝ
  | [] => 0
  | n :: rest => (rest.map fun m => n.1 * m.1 / ‖n.2 - m.2‖).sum + nuclearRepulsion rest

/-- `N` electrons, `up` of them with spin up, among fixed nuclei. -/
noncomputable def molecule (N up : ℕ) (nuclei : List (ℝ × Space)) : Particles N where
  mass _ := 1
  potential x := coulomb nuclei x + nuclearRepulsion nuclei
  Allowed := Pauli up

/-- The same particles, with a further condition on their wave function. -/
def Particles.restrict {N : ℕ} (S : Particles N) (P : ((Fin N → Space) → ℝ) → Prop) : Particles N :=
  { S with Allowed := fun ψ => S.Allowed ψ ∧ P ψ }

/-- The same particles, with `V` added to their potential energy. -/
def Particles.perturb {N : ℕ} (S : Particles N) (V : (Fin N → Space) → ℝ) : Particles N :=
  { S with potential := fun x => S.potential x + V x }

/-- The energy levels, by the min-max principle. They are counted from 0, with multiplicity. -/
noncomputable def Particles.level {N : ℕ} (S : Particles N) (k : ℕ) : ℝ :=
  sInf {E | ∃ ψ : Fin (k + 1) → (Fin N → Space) → ℝ, ∀ c : Fin (k + 1) → ℝ, ∑ a, c a ^ 2 = 1 →
    S.IsState (∑ a, c a • ψ a) ∧ S.energy (∑ a, c a • ψ a) ≤ E}

noncomputable def mean {N : ℕ} (f ψ : (Fin N → Space) → ℝ) : ℝ :=
  ∫ x, f x * ψ x ^ 2

/-- The value of `A` in the ground state, or its least value if there are several: the lower limit of
`A ψ` as the energy of `ψ` tends to the lowest. -/
noncomputable def Particles.groundValue {N : ℕ} (S : Particles N) (A : ((Fin N → Space) → ℝ) → ℝ) : ℝ :=
  sSup {a | ∃ ε > 0, ∀ ψ, S.IsState ψ → S.energy ψ ≤ S.groundEnergy + ε → a ≤ A ψ}

/-- The change in the energy of electrons at `x` when a point charge `Z` at `p` is spread evenly over a
ball of radius `a`. -/
noncomputable def spreadCharge {N : ℕ} (Z : ℝ) (p : Space) (a : ℝ) (x : Fin N → Space) : ℝ :=
  ∑ i, if ‖x i - p‖ < a then Z / ‖x i - p‖ - Z * (3 * a ^ 2 - ‖x i - p‖ ^ 2) / (2 * a ^ 3) else 0

noncomputable def nuclei : List (ℝ × Space) :=
  [(6, !₂[-3.357, -0.052, 0]), (8, !₂[-0.901, 0.94, 0]), (6, !₂[1.013, -0.947, 0]),
   (7, !₂[3.473, 0.157, 0]), (1, !₂[-3.697, -1.213, 1.684]), (1, !₂[-3.697, -1.213, -1.684]),
   (1, !₂[-4.641, 1.554, 0]), (1, !₂[0.808, -2.147, -1.69]), (1, !₂[0.808, -2.147, 1.69]),
   (1, !₂[3.689, 1.27, 1.546]), (1, !₂[3.689, 1.27, -1.546])]

noncomputable def quantity : ℝ :=
  ((molecule 34 17 nuclei).perturb (spreadCharge 8 !₂[-0.901, 0.94, 0] 0.0000571)).groundEnergy
    - (molecule 34 17 nuclei).groundEnergy

def Claim (bound : ℝ) : Prop :=
  bound ≤ quantity
```

## Numerical facts

These assertions were checked in ball arithmetic. The proof assumes them, as the proposition `Facts` about exact real numbers, with their definitions in the namespace `Numerics`. A body of `...` stands for an array in the certificate.

```python
n = 90000
nb = 3000
def ny() -> Nat: ...
def kap() -> Real: ...
def lam() -> Real: ...
def mu0() -> Real: ...
def r(i: Nat) -> Real: ...
def dx(i: Nat) -> Real: ...
def df(i: Nat) -> Real: ...
def xl(i: Nat) -> Real: ...
def xh(i: Nat) -> Real: ...
def c(i: Nat) -> Real: ...
def de(i: Nat) -> Real: ...
def e1(i: Nat) -> Real: ...
def e2(i: Nat) -> Real: ...
def q1(i: Nat) -> Real: ...
def q2(i: Nat) -> Real: ...
def q3(i: Nat) -> Real: ...
def q4(i: Nat) -> Real: ...
def w1(i: Nat) -> Real: ...
def a1(i: Nat) -> Real: ...
def a2(i: Nat) -> Real: ...
def a3(i: Nat) -> Real: ...
def al(i: Nat) -> Real: ...
def w2(i: Nat) -> Real: ...
def mm(i: Nat) -> Real: ...
def ys(i: Nat) -> Real: ...
def mu(i: Nat) -> Real: ...
def g(k: Nat, i: Nat) -> Real: ...
def G(k: Nat, i: Nat) -> Real: ...
def Yd(i: Nat, k: Nat) -> Real: ...
def h(i: Nat) -> Real:
    return r(i+1)-r(i)
@table(n+1)
def bx(k: Nat) -> Real:
    return 0 if k == 0 else bx(k-1)-h(n-k)*(dx(n-k)+dx(n-k+1))/2
@table(n+1)
def bf(k: Nat) -> Real:
    return 0 if k == 0 else bf(k-1)-h(n-k)*(df(n-k)+df(n-k+1))/2
def vx(i: Nat) -> Real:
    return bx(n-i)
def vf(i: Nat) -> Real:
    return bf(n-i)
def ex(i: Nat) -> Real:
    return h(i)*(abs(dx(i))+abs(dx(i+1)-dx(i)))
def ef(i: Nat) -> Real:
    return h(i)*(abs(df(i))+abs(df(i+1)-df(i)))
def Vo(s: Real) -> Real:
    return 6/(2.649+s)+6/(2.688+s)+7/(4.444+s)+1/(3.910+s)+1/(3.910+s)+1/(3.790+s)+1/(3.912+s)+1/(3.912+s)+1/(4.855+s)+1/(4.855+s)
def Vl(i: Nat) -> Real:
    return 8*r(i)+r(i)**2*Vo(r(i+1)+0.001)
def Vh(i: Nat) -> Real:
    return 8*r(i+1)+r(i+1)**2*Vo(-(r(i+1)+0.001))
@table(nb)
def scr(b: Nat) -> Real:
    return lam()+sum(mm(k)*G(k,b)-G(k,b)**2/2 for k in range(21))
def sp(i: Nat) -> Real:
    return max(0, 8*r(i+1)-12*r(i)**2/0.0000571+4*r(i+1)**4/0.0000571**3) if r(i) < 0.0000571 else 0
def P(i: Nat) -> Real:
    return (1/2-e1(i))*c(i)**2-e2(i)
def A(i: Nat) -> Real:
    return c(i)*(r(i)*dx(i))
def B(i: Nat) -> Real:
    return r(i)**2*df(i)/2
@table(n)
def C(i: Nat) -> Real:
    return -((Vl(i)+Vh(i))/2*vf(i))
@table(n)
def U(i: Nat) -> Real:
    return min(r(i)**2*scr(i//30), r(i+1)**2*scr(i//30))-Vh(i)*xh(i)**2-q1(i)-q3(i)-kap()*sp(i)+0.00000001
def rho(i: Nat) -> Real:
    return 4*pi*r(i)**2
def Y(i: Nat, a: Nat, b: Nat) -> Real:
    return 0 if a == 0 or b == 0 else Yd(i, max(a,b)*(max(a,b)-1)//2+min(a,b)-1)
def low(i: Nat, j: Nat, k: Nat, a: Nat, b: Nat) -> Real:
    return (Y(i+1,a,b)-Y(i,a,b))/h(i)+((2*Y(j,1,b)+(P(i) if b == 0 else A(i) if b == 1 else B(i) if b == 5 else 0)) if a == 0 else (2*rho(k)*(g(0,i)*Y(j,2,b)+g(1,i)*Y(j,3,b)+g(2,i)*Y(j,4,b))+(U(i) if b == 1 else C(i) if b == 5 else 0)) if a == 1 else -(q2(i)+q4(i)) if a == 5 and b == 5 else 0)
def high(i: Nat, j: Nat, a: Nat, b: Nat) -> Real:
    return (P(i) if b == 0 else A(i)+2*al(j)) if a == 0 else (0 if b == 0 else U(i)+xl(i)**2+(al(i+1)-al(i))/h(i))
def wm(i: Nat, j: Nat, a: Nat, b: Nat) -> Real:
    return (w1(i) if b == 0 else vf(i)+(2*real(j)-1)*ef(i) if b == 1 else -g(0,i)) if a == 0 else (0 if b == 0 else a1(i) if b == 1 else -a2(i)) if a == 1 else (a3(i) if b == 2 else 0)
@table(n)
def vol(i: Nat) -> Real:
    return h(i)*rho(i+1)
A2 = sum(h(i)*max(rho(i)*(-a2(i)), rho(i+1)*(-a2(i))) for i in range(n))
assert r(0) == 0 and r(n) <= 2 and all(r(i) < r(i+1) for i in range(n))
assert dx(0) == 0 and dx(1) == 0 and dx(n) == 0 and df(0) == 0 and df(1) == 0 and df(n) == 0
assert all(0 <= xl(i) and (xl(i) == 0 or xl(i) <= vx(i)-ex(i)) and abs(vx(i))+ex(i) < xh(i) and 0 <= c(i) and c(i) <= r(i)*xl(i) and (1-de(i))*(r(i+1)*xh(i)) <= c(i) and 0 <= e1(i) and e1(i) <= 1/2 and 0 <= e2(i) and 0 < q1(i) and 0 < q2(i) and 0 <= q3(i) and 0 < q4(i) and (h(i)*abs(dx(i))+r(i+1)*abs(dx(i+1)-dx(i))+de(i)*abs(r(i)*dx(i)))**2 <= 4*e1(i)*q1(i) and (((r(i+1)**2-r(i)**2)*abs(df(i))+r(i+1)**2*abs(df(i+1)-df(i)))/2)**2 <= 4*e2(i)*q2(i) and ((Vh(i)-Vl(i))/2*abs(vf(i))+Vh(i)*ef(i))**2 <= 4*q3(i)*q4(i) for i in range(n))
assert all(w1(i)+w2(i//30) <= xl(i)**2 and 0 <= a1(i) and 0 <= a3(i) and 0 <= w2(i//30) for i in range(n))
assert all((xl(i) == 0 and all(wm(i,j,0,b) == 0 and wm(i,j,b,0) == 0 for b in range(3)) and psd(2, lambda a, b: wm(i,j,a+1,b+1))) or psd(3, lambda a, b: wm(i,j,a,b)) for i in range(n) for j in range(2))
assert all((c(i) == 0 and all(high(i,i+j,0,b) == 0 and high(i,i+j,b,0) == 0 for b in range(2)) and psd(1, lambda a, b: high(i,i+j,a+1,b+1))) or psd(2, lambda a, b: high(i,i+j,a,b)) for i in range(n) for j in range(2))
assert all((c(i) == 0 and all(low(i,i+j,i+k,0,b) == 0 and low(i,i+j,i+k,b,0) == 0 for b in range(6)) and psd(5, lambda a, b: low(i,i+j,i+k,a+1,b+1))) or psd(6, lambda a, b: low(i,i+j,i+k,a,b)) for i in range(n) for j in range(2) for k in range(2))
assert al(0) == 0 and al(n) == 0 and Yd(0,0) == 0 and Yd(0,10) == 0 and 0 <= Yd(0,14)
assert all(Yd(n,k) == (Yd(n,2) if k == 2 or k == 14 else -Yd(n,2) if k == 11 else 1 if k == 5 or k == 9 else 0) for k in range(15))
assert all(sum(G(k,a)*G(k,b) for k in range(21))*(r(30*a+30)+r(30*b+30)) <= w2(a)+w2(b) for a in range(nb) for b in range(nb))
assert sum(vol(i)*a1(i) for i in range(n))+mu0()*A2+mu0()**2*sum(vol(i)*a3(i) for i in range(n)) <= mu0() and 0 <= mu0()
assert ys(0) == 0 and 2 <= ys(ny()) and all(0 <= mu(k) and ys(k) < ys(k+1) and sum(vol(i)*(a1(i)/max(r(i+1),ys(k))) for i in range(n))+mu(k)*A2+mu(k)**2*sum(vol(i)*(a3(i)*sqrt(r(i+1)**2+ys(k+1)**2)) for i in range(n)) <= mu(k) for k in range(ny()+1))
cost = 0.03+34*lam()+sum(mm(k)**2/2 for k in range(21))+8*pi*(sum(vol(i)*g(1,i)**2 for i in range(n))+sum(vol(i)*g(2,i)**2 for i in range(n)))
assert 0 <= lam() and 0 < kap() and 1 <= r(n) and cost < kap()*0.000021697624
```

The certificate's arrays, by value or by size: r: 90001; dx: 90001; df: 90001; xl: 90000; xh: 90000; c: 90000; de: 90000; e1: 90000; e2: 90000; q1: 90000; q2: 90000; q3: 90000; q4: 90000; w1: 90000; a1: 90000; a2: 90000; a3: 90000; w2: 3000; al: 90001; mm: 21; ys: 1294; mu: 1293; g: 3 × 90000; G: 21 × 3000; Yd: 90001 × 15; ny = 1292; kap = 95195082.82700643; lam = 0.13004784625399995; mu0 = 24.818930986712232.

## Proof

Comments that start with `-->` or `/->` are Lean's own output: what is new in the first goal and its hypotheses before the next tactic, apart from very long entries. In them, … is a subterm that hasn't changed since that goal or hypothesis was last shown.

```lean
open MeasureTheory Set Real Filter Topology
noncomputable section
class CS {α : Type} [TopologicalSpace α] [MeasurableSpace α] (μ : Measure α) : Prop where
  pr : IsProbabilityMeasure μ
  ex : ∃ K, IsCompact K ∧ ∀ᵐ x ∂μ, x ∈ K
section
variable {α : Type} [MetricSpace α] [MeasurableSpace α] [BorelSpace α] {μ : Measure α} [hμ : CS μ]
lemma csi {f : α → ℝ} (h : Continuous f) : Integrable f μ := by
  obtain ⟨_, K, hK, e⟩ := hμ
  --> pr✝ : IsProbabilityMeasure μ;  K : Set α;  hK : IsCompact K;  e : ∀ᵐ (x : α) ∂μ, x ∈ K
  rw [← Measure.restrict_eq_self_of_ae_mem e]
  --> ⊢ Integrable f (μ.restrict K)
  exact h.continuousOn.integrableOn_compact hK
lemma csc {F : ℝ → α → ℝ} (h : Continuous fun p : ℝ × α => F p.1 p.2) : Continuous fun t => ∫ x, F t x ∂μ := …  -- left out, as it's much like another proof
lemma csd {F G : ℝ → α → ℝ} (h : Continuous fun p : ℝ × α => F p.1 p.2) (h' : Continuous fun p : ℝ × α => G p.1 p.2)
    (d : ∀ t x, HasDerivAt (F · x) (G t x) t) (t : ℝ) : HasDerivAt (fun t => ∫ x, F t x ∂μ) (∫ x, G t x ∂μ) t := by
  have := hμ.pr
  --> this : IsProbabilityMeasure μ
  obtain ⟨K, hK, e⟩ := hμ.ex
  --> K : Set α;  hK : IsCompact K;  e : ∀ᵐ (x : α) ∂μ, x ∈ K
  obtain ⟨C, hC⟩ := ((isCompact_closedBall t 1).prod hK).exists_bound_of_continuousOn h'.continuousOn
  --> C : ℝ;  hC : ∀ x ∈ Metric.closedBall t 1 ×ˢ K, ‖G x.1 x.2‖ ≤ C
  have i (t) : Integrable (F t) μ := csi (h.comp (Continuous.prodMk_right t))
  exact (hasDerivAt_integral_of_dominated_loc_of_deriv_le (bound := fun _ => C) (Metric.closedBall_mem_nhds t one_pos)
    (.of_forall fun t => (i t).1) (i t) (csi (h'.comp (Continuous.prodMk_right t))).1
    (e.mono fun x hx s hs => hC (s,x) ⟨hs,hx⟩) (integrable_const _) (.of_forall fun x s _ => d s x)).2
lemma csq (μ : Measure α) [hμ : CS μ] {u v : α → ℝ} (hu : Continuous u) (hv : Continuous v) (a b c d e f : ℝ) :
    ∫ x, (a*(u x*u x)+b*(u x*v x)+c*(v x*v x)+d*u x+e*v x+f) ∂μ =
    a*(∫ x, u x*u x ∂μ)+b*(∫ x, u x*v x ∂μ)+c*(∫ x, v x*v x ∂μ)+d*(∫ x, u x ∂μ)+e*(∫ x, v x ∂μ)+f := by
  have := hμ.pr
  --> this : IsProbabilityMeasure μ
  iterate 5 rw [integral_add (csi (by fun_prop)) (csi (by fun_prop))]
  --> ⊢ ∫ (a_1 : α), a * (u a_1 * u a_1) ∂μ + ∫ (a : α), b * (u a * v a) ∂μ + ∫ (a : α), c * (v a * v a) ∂μ + ∫ (a : α), d * u a ∂μ + ∫ (a : α), e * v a ∂μ + ∫ (a : α), f ∂μ = …
  simp [integral_const_mul]
def cv (μ : Measure α) (u v : α → ℝ) := (∫ x, u x*v x ∂μ) - (∫ x, u x ∂μ)*(∫ x, v x ∂μ)
lemma cvp (μ : Measure α) [CS μ] {u v : α → ℝ} (hu : Continuous u) (hv : Continuous v) (a b c : ℝ)
    (h : ∀ x y : ℝ, 0 ≤ a*x^2+b*x*y+c*y^2) : 0 ≤ a*cv μ u u+b*cv μ u v+c*cv μ v v := by
  have H := csq μ hu hv a b c
  --> H : ∀ (d e f : ℝ), ∫ (x : α), a * (u x * u x) + b * (u x * v x) + c * (v x * v x) + d * u x + e * v x + f ∂μ = a * ∫ (x : α), u x * u x ∂μ + b * ∫ (x : α), u x * v x ∂μ + c * ∫ (x : α), v x * v x ∂μ + d * ∫ (x : α), u x ∂μ + e * ∫ (x : α), v x ∂μ + f
  unfold cv
  --> ⊢ 0 ≤ a * (∫ (x : α), u x * u x ∂μ - (∫ (x : α), u x ∂μ) * ∫ (x : α), u x ∂μ) + b * (∫ (x : α), u x * v x ∂μ - (∫ (x : α), u x ∂μ) * ∫ (x : α), v x ∂μ) + c * (∫ (x : α), v x * v x ∂μ - (∫ (x : α), v x ∂μ) * ∫ (x : α), v x ∂μ)
  generalize (∫ x, u x ∂μ) = p at *
  --> p : ℝ;  H : ∀ (d e f : ℝ), … = … + d * p + e * ∫ (x : α), v x ∂μ + f
  --> ⊢ 0 ≤ a * (∫ (x : α), u x * u x ∂μ - p * p) + b * (∫ (x : α), u x * v x ∂μ - p * ∫ (x : α), v x ∂μ) + …
  generalize (∫ x, v x ∂μ) = q at *
  --> q : ℝ;  H : ∀ (d e f : ℝ), … = … + e * q + f
  --> ⊢ 0 ≤ … + b * (∫ (x : α), u x * v x ∂μ - p * q) + c * (∫ (x : α), v x * v x ∂μ - q * q)
  have := (integral_nonneg fun x => by dsimp; linarith [h (u x-p) (v x-q)]).trans_eq (H (-2*a*p-b*q) (-2*c*q-b*p) (a*p^2+b*p*q+c*q^2))
  --> this : 0 ≤ a * ∫ (x : α), u x * u x ∂μ + b * ∫ (x : α), u x * v x ∂μ + c * ∫ (x : α), v x * v x ∂μ + (-2 * a * p - b * q) * p + (-2 * c * q - b * p) * q + (a * p ^ 2 + b * p * q + c * q ^ 2)
  linarith
lemma cvd {F G : ℝ → α → ℝ} (h : Continuous fun p : ℝ × α => F p.1 p.2) (h' : Continuous fun p : ℝ × α => G p.1 p.2)
    (d : ∀ t x, HasDerivAt (F · x) (G t x) t) (t : ℝ) : HasDerivAt (fun t => cv μ (F t) (F t)) (2*cv μ (G t) (F t)) t := by
  have a := csd (μ := μ) h h' d t
  --> a : HasDerivAt (fun t => ∫ (x : α), F t x ∂μ) (∫ (x : α), G t x ∂μ) t
  have b := csd (μ := μ) (F := fun t x => F t x*F t x) (G := fun t x => 2*(G t x*F t x)) (h.mul h) (continuous_const.mul (h'.mul h))
    (fun t x => ((d t x).mul (d t x)).congr_deriv (by ring)) t
  --> b : HasDerivAt (fun t => ∫ (x : α), F t x * F t x ∂μ) (∫ (x : α), 2 * (G t x * F t x) ∂μ) t
  exact (b.sub (a.mul a)).congr_deriv (by rw [integral_const_mul, cv]; /-> ⊢ 2 * ∫ (a : α), G t a * F t a ∂μ - ((∫ (x : α), G t x ∂μ) * ∫ (x : α), F t x ∂μ + (∫ (x : α), F t x ∂μ) * ∫ (x : α), G t x ∂μ) = 2 * (∫ (x : α), G t x * F t x ∂μ - (∫ (x : α), G t x ∂μ) * ∫ (x : α), F t x ∂μ) -/ ring)
end
lemma stor {S D J : ℝ → ℝ} {a b : ℝ} (ab : a ≤ b) (d : ∀ t, HasDerivAt S (D t) t) (i : IntervalIntegrable J volume a b)
    (h : ∀ t ∈ Ioo a b, D t ≤ J t) : S b - S a ≤ ∫ t in a..b, J t :=
  intervalIntegral.sub_le_integral_of_hasDeriv_right_of_le ab (fun t _ => (d t).continuousAt.continuousWithinAt)
    (fun t _ => (d t).hasDerivWithinAt) ((intervalIntegrable_iff_integrableOn_Icc_of_le ab).1 i) h
def wd (s : Set ℝ) (w : ℝ → ℝ) : Measure ℝ := (volume.restrict s).withDensity fun x => ENNReal.ofReal (w x)
instance (s w) : SFinite (wd s w) := by unfold wd; infer_instance
lemma wdi {s w} (hs : MeasurableSet s) (hw : Measurable w) (p : ∀ x ∈ s, 0 ≤ w x) (f : ℝ → ℝ) : ∫ x, f x ∂wd s w = ∫ x in s, w x*f x := by
  rw [wd, integral_withDensity_eq_integral_toReal_smul (by fun_prop) (by simp)]
  exact setIntegral_congr_fun hs fun x hx => by simp [p x hx]
lemma wdl {s w} (hw : Measurable w) (f : ℝ → ENNReal) : ∫⁻ x, f x ∂wd s w = ∫⁻ x in s, .ofReal (w x)*f x :=
  lintegral_withDensity_eq_lintegral_mul_non_measurable _ (by fun_prop) (by simp) _
def sT := wd (Ioo 0 π) fun t => sin t/2
def sP := wd (Ioo (-π) π) fun _ => (2*π)⁻¹
lemma sTi (f : ℝ → ℝ) : ∫ x, f x ∂sT = ∫ x in 0..π, sin x/2*f x := by
  rw [sT, wdi measurableSet_Ioo (by fun_prop) (fun x h => by linarith [sin_pos_of_mem_Ioo h]), intervalIntegral.integral_of_le pi_pos.le, integral_Ioc_eq_integral_Ioo]
lemma sPi (f : ℝ → ℝ) : ∫ x, f x ∂sP = (2*π)⁻¹*∫ x in -π..π, f x := by
  rw [sP, wdi measurableSet_Ioo (by fun_prop) (fun x h => by positivity), intervalIntegral.integral_of_le (by linarith [pi_pos]), integral_Ioc_eq_integral_Ioo, integral_const_mul]
lemma wdcs {a b w} (h : ∫ _, (1:ℝ) ∂wd (Ioo a b) w = 1) : CS (wd (Ioo a b) w) :=
  ⟨⟨by simpa [Measure.real, ENNReal.toReal_eq_one_iff] using h⟩, Icc a b, isCompact_Icc,
    (withDensity_absolutelyContinuous _ _).ae_le ((ae_restrict_mem measurableSet_Ioo).mono fun _ h => Ioo_subset_Icc_self h)⟩
instance cT : CS sT := wdcs ((sTi _).trans (by simp))
instance cP : CS sP := wdcs ((sPi _).trans (by simp; field_simp; /-> ⊢ 1 + 1 = 2 -/ norm_num))
instance : IsProbabilityMeasure sT := CS.pr
instance : IsProbabilityMeasure sP := CS.pr
abbrev sg := sT.prod sP
instance : CS sg := by
  obtain ⟨K, a, b⟩ := cT.ex
  --> K : Set ℝ;  a : IsCompact K;  b : ∀ᵐ (x : ℝ) ∂sT, x ∈ K
  obtain ⟨L, c, d⟩ := cP.ex
  --> L : Set ℝ;  c : IsCompact L;  d : ∀ᵐ (x : ℝ) ∂sP, x ∈ L
  exact ⟨inferInstance, K ×ˢ L, a.prod c, (Measure.quasiMeasurePreserving_fst.ae b).and (Measure.quasiMeasurePreserving_snd.ae d)⟩
lemma wirt {f g : ℝ → ℝ} (d : ∀ t, HasDerivAt f (g t) t) (hg : Continuous g) (e : f π = f (-π)) : cv sP f f ≤ ∫ x, g x*g x ∂sP := by
  have ab : -π < π := by linarith [pi_pos]
  have P {f : ℝ → ℝ} (h : Continuous f) : HasSum (fun i => ‖fourierCoeffOn ab (fun x => (f x:ℂ)) i‖^2) (∫ x, f x*f x ∂sP) := by
    have c : Continuous fun x => (f x:ℂ) := by fun_prop
    convert hasSum_sq_fourierCoeffOn ab ((memLp_two_iff_integrable_sq_norm c.aestronglyMeasurable).2 (Continuous.integrableOn_Ioc (by fun_prop))) using 1
    --> ⊢ ∫ (x : ℝ), f x * f x ∂sP = (π - -π)⁻¹ • ∫ (x : ℝ) in -π..π, ‖↑(f x)‖ ^ 2
    rw [sPi]; /-> ⊢ (2 * π)⁻¹ * ∫ (x : ℝ) in -π..π, f x * f x = (π - -π)⁻¹ • ∫ (x : ℝ) in -π..π, ‖↑(f x)‖ ^ 2 -/ simp [two_mul, sq]
  refine hasSum_le (fun i => ?_) ((P (continuous_iff_continuousAt.2 fun t => (d t).continuousAt)).sub (hasSum_ite_eq (0:ℤ) _)) (P hg)
  --> i : ℤ
  --> ⊢ (‖fourierCoeffOn ab (fun x => ↑(f x)) i‖ ^ 2 - if i = 0 then (∫ (x : ℝ), f x ∂sP) * ∫ (x : ℝ), f x ∂sP else 0) ≤ ‖fourierCoeffOn ab (fun x => ↑(g x)) i‖ ^ 2
  split_ifs with h
  --> h : i = 0
  --> ⊢ ‖fourierCoeffOn ab (fun x => ↑(f x)) i‖ ^ 2 - (∫ (x : ℝ), f x ∂sP) * ∫ (x : ℝ), f x ∂sP ≤ ‖fourierCoeffOn ab (fun x => ↑(g x)) i‖ ^ 2
  · subst h
    --> ⊢ ‖fourierCoeffOn ab (fun x => ↑(f x)) 0‖ ^ 2 - … ≤ ‖fourierCoeffOn ab (fun x => ↑(g x)) 0‖ ^ 2
    have : fourierCoeffOn ab (fun x => (f x:ℂ)) 0 = (∫ x, f x ∂sP : ℝ) := by
      rw [fourierCoeffOn_eq_integral, sPi]; /-> ⊢ (1 / (π - -π)) • ∫ (x : ℝ) in -π..π, (fourier (-0)) ↑x • ↑(f x) = ↑((2 * π)⁻¹ * ∫ (x : ℝ) in -π..π, f x) -/ simp [intervalIntegral.integral_ofReal, two_mul]
    rw [this]; /-> ⊢ ‖↑(∫ (x : ℝ), f x ∂sP)‖ ^ 2 - … ≤ … -/ simp [← sq]
  --> h : ¬i = 0
  --> ⊢ ‖fourierCoeffOn ab (fun x => ↑(f x)) i‖ ^ 2 - 0 ≤ ‖fourierCoeffOn ab (fun x => ↑(g x)) i‖ ^ 2
  · have : fourierCoeffOn ab (fun x => (g x:ℂ)) i = Complex.I*i*fourierCoeffOn ab (fun x => (f x:ℂ)) i := by
      rw [fourierCoeffOn_of_hasDerivAt ab h (fun x _ => (d x).ofReal_comp) (Continuous.intervalIntegrable (by fun_prop) _ _), e]
      --> ⊢ … = Complex.I * ↑i * (1 / (-2 * ↑π * Complex.I * ↑i) * ((fourier (-i)) ↑(-π) * (↑(f (-π)) - ↑(f (-π))) - (↑π - ↑(-π)) * fourierCoeffOn ab (fun x => ↑(g x)) i))
      have : (i:ℂ) ≠ 0 := by simpa
      have : (π:ℂ) ≠ 0 := by simp
      simp only [sub_self, mul_zero]; push_cast; field_simp; /-> ⊢ fourierCoeffOn ab (fun x => ↑(g x)) i * 2 * ↑π = -(0 - fourierCoeffOn ab (fun x => ↑(g x)) i * ↑π * (1 - -1)) -/ ring
    rw [this, sub_zero]; gcongr
    --> ⊢ ‖fourierCoeffOn ab (fun x => ↑(f x)) i‖ ≤ ‖Complex.I * ↑i * fourierCoeffOn ab (fun x => ↑(f x)) i‖
    simp only [norm_mul, Complex.norm_I, one_mul, Complex.norm_intCast]
    --> ⊢ ‖fourierCoeffOn ab (fun x => ↑(f x)) i‖ ≤ |↑i| * ‖fourierCoeffOn ab (fun x => ↑(f x)) i‖
    exact le_mul_of_one_le_left (norm_nonneg _) (by exact_mod_cast Int.one_le_abs h)
lemma leg {m d : ℝ → ℝ} (h : ∀ t, HasDerivAt m (d t) t) (hd : Continuous d) : 2*cv sT m m ≤ ∫ x, d x*d x ∂sT := by
  have hm : Continuous m := continuous_iff_continuousAt.2 fun t => (h t).continuousAt
  obtain ⟨c, hc⟩ : ∃ c, ∫ x, m x ∂sT = c := ⟨_, rfl⟩
  obtain ⟨Z, dZ, z0, z1⟩ : ∃ Z : ℝ → ℝ, (∀ t, HasDerivAt Z (sin t/2*(m t-c)) t) ∧ Z 0 = 0 ∧ Z π = 0 := by
    refine ⟨fun t => ∫ x in 0..t, sin x/2*(m x-c), fun t => (Continuous.integral_hasStrictDerivAt (f := fun x => sin x/2*(m x-c)) (by fun_prop) _ _).hasDerivAt, by simp, ?_⟩
    --> ⊢ (fun t => ∫ (x : ℝ) in 0..t, sin x / 2 * (m x - c)) π = 0
    beta_reduce; rw [← sTi, integral_sub (csi hm) (integrable_const _)]; /-> ⊢ ∫ (a : ℝ), m a ∂sT - ∫ (a : ℝ), c ∂sT = 0 -/ simp [hc]
  have en (t) (a : Z t = 0) (b : sin t = 0) (e : cos t ≠ 0) : ContinuousAt (fun t => Z t/sin t) t := by
    rw [← continuousWithinAt_compl_self, ContinuousWithinAt]
    --> ⊢ Tendsto (fun t => Z t / sin t) (𝓝[≠] t) (𝓝 (Z t / sin t))
    have := (dZ t).tendsto_slope.div (hasDerivAt_sin t).tendsto_slope e
    --> this : Tendsto (slope Z t / slope sin t) (𝓝[≠] t) (𝓝 (sin t / 2 * (m t - c) / cos t))
    simp only [a, b, zero_div, zero_mul] at this ⊢
    --> this : Tendsto (slope Z t / slope sin t) (𝓝[≠] t) (𝓝 0)
    --> ⊢ Tendsto (fun t => Z t / sin t) (𝓝[≠] t) (𝓝 0)
    refine this.congr' (eventually_nhdsWithin_of_forall fun x hx => ?_)
    --> x : ℝ;  hx : x ∈ {t}ᶜ  ⊢ (slope Z t / slope sin t) x = (fun t => Z t / sin t) x
    simp only [Pi.div_apply, slope_def_field, a, b, sub_zero]
    --> ⊢ Z x / (x - t) / (sin x / (x - t)) = Z x / sin x
    exact div_div_div_cancel_right₀ (sub_ne_zero.2 hx) _ _
  have co : ContinuousOn (fun t => Z t/sin t) (Icc 0 π) := by
    intro t ht
    --> t : ℝ;  ht : t ∈ Icc 0 π  ⊢ ContinuousWithinAt (fun t => Z t / sin t) (Icc 0 π) t
    apply ContinuousAt.continuousWithinAt
    --> ⊢ ContinuousAt (fun t => Z t / sin t) t
    rcases eq_endpoints_or_mem_Ioo_of_mem_Icc ht with rfl|rfl|k
    --> ht : 0 ∈ Icc 0 π  ⊢ ContinuousAt (fun t => Z t / sin t) 0
    · exact en _ z0 (by simp) (by simp)
    --> ht : π ∈ Icc 0 π  ⊢ ContinuousAt (fun t => Z t / sin t) π
    · exact en _ z1 (by simp) (by simp)
    --> k : t ∈ Ioo 0 π
    · exact (dZ t).continuousAt.div (by fun_prop) (sin_pos_of_mem_Ioo k).ne'
  have := intervalIntegral.sub_le_integral_of_hasDeriv_right_of_le (g := fun t => 8*cos t*(Z t/sin t)^2-4*Z t*(m t-c))
    (φ := fun t => sin t/2*(1*(d t*d t)+0*(d t*m t)+(-2)*(m t*m t)+0*d t+(4*c)*m t+(-2*c^2))) pi_pos.le
    (ContinuousOn.sub (ContinuousOn.mul (by fun_prop) (co.pow 2)) fun t _ => (((dZ t).const_mul 4).fun_mul ((h t).sub_const c)).continuousAt.continuousWithinAt)
    (fun t k => ((((hasDerivAt_cos t).const_mul 8).fun_mul (((dZ t).fun_div (hasDerivAt_sin t) (sin_pos_of_mem_Ioo k).ne').fun_pow 2)).fun_sub (((dZ t).const_mul 4).fun_mul ((h t).sub_const c))).hasDerivWithinAt)
    (Continuous.integrableOn_Icc (by fun_prop)) (fun t k => by
      --> t : ℝ;  k : t ∈ Ioo 0 π
      --> ⊢ 8 * -sin t * (Z t / sin t) ^ 2 + 8 * cos t * (↑2 * (Z t / sin t) ^ (2 - 1) * ((sin t / 2 * (m t - c) * sin t - Z t * cos t) / sin t ^ 2)) - (4 * (sin t / 2 * (m t - c)) * (m t - c) + 4 * Z t * d t) ≤ sin t / 2 * (1 * (d t * d t) + 0 * (d t * m t) + -2 * (m t * m t) + 0 * d t + 4 * c * m t + -2 * c ^ 2)
      have s := sin_pos_of_mem_Ioo k
      --> s : 0 < sin t
      have : 0 ≤ sin t/2*((d t+4*Z t/sin t)^2+2*(m t-c-4*cos t*Z t/sin t^2)^2) := by positivity
      rw [← sub_nonneg]; refine this.trans_eq ?_; norm_num; field_simp; /-> ⊢ sin t ^ 2 * (sin t * d t + 4 * Z t) ^ 2 + 2 * (sin t ^ 2 * (m t - c) - 4 * Z t * cos t) ^ 2 = sin t ^ 4 * (d t ^ 2 + -(2 * m t ^ 2) + 4 * m t * c + -(2 * c ^ 2)) - (2 * Z t * 8 * (-(sin t ^ 2 * Z t) + cos t * (sin t ^ 2 * (m t - c) - 2 * Z t * cos t)) - sin t ^ 3 * 4 * (sin t * (m t - c) ^ 2 + 2 * d t * Z t)) -/ ring)
  --> this : 8 * cos π * (Z π / sin π) ^ 2 - 4 * Z π * (m π - c) - (8 * cos 0 * (Z 0 / sin 0) ^ 2 - 4 * Z 0 * (m 0 - c)) ≤ ∫ (y : ℝ) in 0..π, sin y / 2 * (1 * (d y * d y) + 0 * (d y * m y) + -2 * (m y * m y) + 0 * d y + 4 * c * m y + -2 * c ^ 2)
  rw [← sTi, csq sT hd hm] at this
  --> this : … ≤ 1 * ∫ (x : ℝ), d x * d x ∂sT + 0 * ∫ (x : ℝ), d x * m x ∂sT + -2 * ∫ (x : ℝ), m x * m x ∂sT + 0 * ∫ (x : ℝ), d x ∂sT + 4 * c * ∫ (x : ℝ), m x ∂sT + -2 * c ^ 2
  simp [z0, z1, hc] at this
  --> this : 2 * c ^ 2 ≤ ∫ (x : ℝ), d x * d x ∂sT + -(2 * ∫ (x : ℝ), m x * m x ∂sT) + 4 * c * c
  rw [cv, hc]; /-> ⊢ 2 * (∫ (x : ℝ), m x * m x ∂sT - c * c) ≤ ∫ (x : ℝ), d x * d x ∂sT -/ linarith
lemma poin0 {F A B : ℝ → ℝ → ℝ} (cF : Continuous fun p : ℝ×ℝ => F p.1 p.2) (cA : Continuous fun p : ℝ×ℝ => A p.1 p.2)
    (cB : Continuous fun p : ℝ×ℝ => B p.1 p.2) (dA : ∀ t x, HasDerivAt (F · x) (A t x) t)
    (dB : ∀ t x, HasDerivAt (F t) (sin t*B t x) x) (e : ∀ t, F t π = F t (-π)) :
    2*cv sg (fun p => F p.1 p.2) (fun p => F p.1 p.2) ≤ (∫ p, A p.1 p.2*A p.1 p.2 ∂sg)+∫ p, B p.1 p.2*B p.1 p.2 ∂sg := by
  have W (t) : cv sP (F t) (F t) ≤ sin t^2*∫ x, B t x*B t x ∂sP := by
    refine (wirt (dB t) (continuous_const.mul (cB.comp (.prodMk_right t))) (e t)).trans_eq ?_
    --> ⊢ ∫ (x : ℝ), sin t * B t x * (sin t * B t x) ∂sP = sin t ^ 2 * ∫ (x : ℝ), B t x * B t x ∂sP
    rw [← integral_const_mul]; congr 1; ext; /-> ⊢ sin t * B t x✝ * (sin t * B t x✝) = sin t ^ 2 * (B t x✝ * B t x✝) -/ ring
  have Q (t) := cvp sP (u := A t) (v := F t) (cA.comp (.prodMk_right t)) (cF.comp (.prodMk_right t))
  --> Q : ∀ (t a b c : ℝ), (∀ (x y : ℝ), 0 ≤ a * x ^ 2 + b * x * y + c * y ^ 2) → 0 ≤ a * cv sP (A t) (A t) + b * cv sP (A t) (F t) + c * cv sP (F t) (F t)
  have c1 := csc (μ := sP) cF
  --> c1 : Continuous fun t => ∫ (x : ℝ), F t x ∂sP
  have c2 := csc (μ := sP) cA
  --> c2 : Continuous fun t => ∫ (x : ℝ), A t x ∂sP
  have c3 := csc (μ := sP) (F := fun t x => F t x*F t x) (cF.mul cF)
  --> c3 : Continuous fun t => ∫ (x : ℝ), F t x * F t x ∂sP
  have c4 := csc (μ := sP) (F := fun t x => A t x*A t x) (cA.mul cA)
  --> c4 : Continuous fun t => ∫ (x : ℝ), A t x * A t x ∂sP
  have c5 := csc (μ := sP) (F := fun t x => B t x*B t x) (cB.mul cB)
  --> c5 : Continuous fun t => ∫ (x : ℝ), B t x * B t x ∂sP
  have L := leg (csd (μ := sP) cF cA dA) c2
  --> L : (2 * cv sT (fun t => ∫ (x : ℝ), F t x ∂sP) fun t => ∫ (x : ℝ), F t x ∂sP) ≤ ∫ (x : ℝ), (∫ (x_1 : ℝ), A x x_1 ∂sP) * ∫ (x_1 : ℝ), A x x_1 ∂sP ∂sT
  have S := stor (J := fun t => sin t/2*(cv sP (A t) (A t)+(∫ x, B t x*B t x ∂sP)-2*cv sP (F t) (F t))) pi_pos.le
    (fun t => ((hasDerivAt_cos t).fun_mul (cvd (μ := sP) cF cA dA t)).div_const 2) (Continuous.intervalIntegrable (by unfold cv; fun_prop) _ _) (fun t k => by
      --> t : ℝ;  k : t ∈ Ioo 0 π
      --> ⊢ (-sin t * cv sP (F t) (F t) + cos t * (2 * cv sP (A t) (F t))) / 2 ≤ sin t / 2 * (cv sP (A t) (A t) + ∫ (x : ℝ), B t x * B t x ∂sP - 2 * cv sP (F t) (F t))
      have q := Q t (sin t^2) (-2*sin t*cos t) (cos t^2) (fun x y => by linarith [sq_nonneg (sin t*x-cos t*y)])
      --> q : 0 ≤ sin t ^ 2 * cv sP (A t) (A t) + -2 * sin t * cos t * cv sP (A t) (F t) + cos t ^ 2 * cv sP (F t) (F t)
      rw [cos_sq'] at q
      --> q : 0 ≤ … + (1 - sin t ^ 2) * cv sP (F t) (F t)
      apply le_of_mul_le_mul_left _ (sin_pos_of_mem_Ioo k)
      --> ⊢ sin t * (… / 2) ≤ sin t * (sin t / 2 * …)
      linarith [W t])
  --> S : cos π * cv sP (F π) (F π) / 2 - cos 0 * cv sP (F 0) (F 0) / 2 ≤ ∫ (t : ℝ) in 0..π, sin t / 2 * (cv sP (A t) (A t) + ∫ (x : ℝ), B t x * B t x ∂sP - 2 * cv sP (F t) (F t))
  have w0 := W 0
  --> w0 : cv sP (F 0) (F 0) ≤ sin 0 ^ 2 * ∫ (x : ℝ), B 0 x * B 0 x ∂sP
  have w1 := W π
  --> w1 : cv sP (F π) (F π) ≤ sin π ^ 2 * ∫ (x : ℝ), B π x * B π x ∂sP
  rw [← sTi] at S
  --> S : … ≤ ∫ (x : ℝ), cv sP (A x) (A x) + ∫ (x_1 : ℝ), B x x_1 * B x x_1 ∂sP - 2 * cv sP (F x) (F x) ∂sT
  simp only [sin_zero, sin_pi, cos_pi, cos_zero, cv] at w0 w1 S L ⊢
  --> L : 2 * (∫ (x : ℝ), (∫ (x_1 : ℝ), F x x_1 ∂sP) * ∫ (x_1 : ℝ), F x x_1 ∂sP ∂sT - (∫ (x : ℝ), ∫ (x_1 : ℝ), F x x_1 ∂sP ∂sT) * ∫ (x : ℝ), ∫ (x_1 : ℝ), F x x_1 ∂sP ∂sT) ≤ …
  --> w0 : ∫ (x : ℝ), F 0 x * F 0 x ∂sP - (∫ (x : ℝ), F 0 x ∂sP) * ∫ (x : ℝ), F 0 x ∂sP ≤ 0 ^ 2 * ∫ (x : ℝ), B 0 x * B 0 x ∂sP
  --> w1 : ∫ (x : ℝ), F π x * F π x ∂sP - (∫ (x : ℝ), F π x ∂sP) * ∫ (x : ℝ), F π x ∂sP ≤ 0 ^ 2 * ∫ (x : ℝ), B π x * B π x ∂sP
  --> S : -1 * (∫ (x : ℝ), F π x * F π x ∂sP - (∫ (x : ℝ), F π x ∂sP) * ∫ (x : ℝ), F π x ∂sP) / 2 - 1 * (∫ (x : ℝ), F 0 x * F 0 x ∂sP - (∫ (x : ℝ), F 0 x ∂sP) * ∫ (x : ℝ), F 0 x ∂sP) / 2 ≤ ∫ (x : ℝ), ∫ (x_1 : ℝ), A x x_1 * A x x_1 ∂sP - (∫ (x_1 : ℝ), A x x_1 ∂sP) * ∫ (x_1 : ℝ), A x x_1 ∂sP + ∫ (x_1 : ℝ), B x x_1 * B x x_1 ∂sP - 2 * (∫ (x_1 : ℝ), F x x_1 * F x x_1 ∂sP - (∫ (x_1 : ℝ), F x x_1 ∂sP) * ∫ (x_1 : ℝ), F x x_1 ∂sP) ∂sT
  --> ⊢ 2 * (∫ (x : ℝ × ℝ), F x.1 x.2 * F x.1 x.2 ∂sg - (∫ (x : ℝ × ℝ), F x.1 x.2 ∂sg) * ∫ (x : ℝ × ℝ), F x.1 x.2 ∂sg) ≤ …
  simp (disch := exact csi (by fun_prop)) only [integral_sub, integral_add, integral_const_mul] at S
  --> S : … ≤ ∫ (a : ℝ), ∫ (x : ℝ), A a x * A a x ∂sP ∂sT - ∫ (a : ℝ), (∫ (x : ℝ), A a x ∂sP) * ∫ (x : ℝ), A a x ∂sP ∂sT + ∫ (a : ℝ), ∫ (x : ℝ), B a x * B a x ∂sP ∂sT - 2 * (∫ (a : ℝ), ∫ (x : ℝ), F a x * F a x ∂sP ∂sT - ∫ (a : ℝ), (∫ (x : ℝ), F a x ∂sP) * ∫ (x : ℝ), F a x ∂sP ∂sT)
  rw [integral_prod _ (csi (cF.fun_mul cF)), integral_prod _ (csi (cA.fun_mul cA)), integral_prod _ (csi (cB.fun_mul cB)), integral_prod _ (csi cF)]
  --> ⊢ 2 * (∫ (x : ℝ), ∫ (y : ℝ), F (x, y).1 (x, y).2 * F (x, y).1 (x, y).2 ∂sP ∂sT - (∫ (x : ℝ), ∫ (y : ℝ), F (x, y).1 (x, y).2 ∂sP ∂sT) * ∫ (x : ℝ), ∫ (y : ℝ), F (x, y).1 (x, y).2 ∂sP ∂sT) ≤ ∫ (x : ℝ), ∫ (y : ℝ), A (x, y).1 (x, y).2 * A (x, y).1 (x, y).2 ∂sP ∂sT + ∫ (x : ℝ), ∫ (y : ℝ), B (x, y).1 (x, y).2 * B (x, y).1 (x, y).2 ∂sP ∂sT
  linarith
def ee (k : Fin 3) : Space := EuclideanSpace.single k 1
def om (p : ℝ×ℝ) : Space := cos p.1 • ee 0+(sin p.1*cos p.2) • ee 1+(sin p.1*sin p.2) • ee 2
@[fun_prop] lemma omc : Continuous om := by unfold om; fun_prop
lemma omd (r s : ℝ) (p) : ‖r • om p-s • ee 0‖^2 = r^2+s^2-2*r*s*cos p.1 := by
  rw [EuclideanSpace.real_norm_sq_eq]
  --> ⊢ ∑ i, (r • om p - s • ee 0).ofLp i ^ 2 = r ^ 2 + s ^ 2 - 2 * r * s * cos p.1
  simp [om, ee, Fin.sum_univ_three, mul_pow, sin_sq]; /-> ⊢ (r * cos p.1 - s) ^ 2 + r ^ 2 * ((1 - cos p.1 ^ 2) * cos p.2 ^ 2) + r ^ 2 * ((1 - cos p.1 ^ 2) * (1 - cos p.2 ^ 2)) = r ^ 2 + s ^ 2 - 2 * r * s * cos p.1 -/ ring
lemma omn {r : ℝ} (h : 0 ≤ r) (p) : ‖r • om p‖ = r := by
  apply (sq_eq_sq₀ (norm_nonneg _) h).1
  --> ⊢ ‖r • om p‖ ^ 2 = r ^ 2
  simpa using omd r 0 p
def gs (f : Space → ℝ) (x : Space) := ∑ k, fderiv ℝ f x (ee k)^2
abbrev Sm {E : Type} [NormedAddCommGroup E] [NormedSpace ℝ E] (f : E → ℝ) := ContDiff ℝ (⊤ : ℕ∞) f
lemma Sm.df {E : Type} [NormedAddCommGroup E] [NormedSpace ℝ E] {f : E → ℝ} (h : Sm f) (x) : HasFDerivAt f (fderiv ℝ f x) x := (h.differentiable (by simp) x).hasFDerivAt
lemma Sm.cf {E : Type} [NormedAddCommGroup E] [NormedSpace ℝ E] {f : E → ℝ} (h : Sm f) : Continuous (fderiv ℝ f) := h.continuous_fderiv (by simp)
lemma poin {f : Space → ℝ} (h : Sm f) (r : ℝ) : 2*cv sg (fun p => f (r • om p)) (fun p => f (r • om p)) ≤
    ∫ p, r^2*(gs f (r • om p)-fderiv ℝ f (r • om p) (om p)^2) ∂sg := by
  have c := h.continuous
  --> c : Continuous f
  have c' := h.cf
  --> c' : Continuous (fderiv ℝ f)
  refine (poin0 (F := fun t x => f (r • om (t,x)))
    (A := fun t x => fderiv ℝ f (r • om (t,x)) (r • ((-sin t) • ee 0+(cos t*cos x) • ee 1+(cos t*sin x) • ee 2)))
    (B := fun t x => fderiv ℝ f (r • om (t,x)) (r • ((-sin x) • ee 1+cos x • ee 2))) (by fun_prop) (by fun_prop) (by fun_prop) (fun t x => ?_) (fun t x => ?_) (by simp [om])).trans_eq ?_
  --> t x : ℝ
  --> ⊢ HasDerivAt (fun x_1 => f (r • om (x_1, x))) ((fderiv ℝ f (r • om (t, x))) (r • (-sin t • ee 0 + (cos t * cos x) • ee 1 + (cos t * sin x) • ee 2))) t
  · exact (h.df _).comp_hasDerivAt t (((((hasDerivAt_cos t).smul_const (ee 0)).fun_add (((hasDerivAt_sin t).mul_const (cos x)).smul_const (ee 1))).fun_add (((hasDerivAt_sin t).mul_const (sin x)).smul_const (ee 2))).fun_const_smul r)
  --> t x : ℝ
  --> ⊢ HasDerivAt (fun x => f (r • om (t, x))) (sin t * (fderiv ℝ f (r • om (t, x))) (r • (-sin x • ee 1 + cos x • ee 2))) x
  · refine ((h.df (r • om (t,x))).comp_hasDerivAt x ((((((hasDerivAt_cos x).const_mul (sin t)).smul_const (ee 1)).const_add (cos t • ee 0)).fun_add (((hasDerivAt_sin x).const_mul (sin t)).smul_const (ee 2))).fun_const_smul r)).congr_deriv ?_
    --> ⊢ (fderiv ℝ f (r • om (t, x))) (r • ((sin t * -sin x) • ee 1 + (sin t * cos x) • ee 2)) = sin t * …
    simp only [map_add, map_smul, smul_eq_mul]; /-> ⊢ r * (sin t * -sin x * (fderiv ℝ f (r • om (t, x))) (ee 1) + sin t * cos x * (fderiv ℝ f (r • om (t, x))) (ee 2)) = sin t * (r * (-sin x * (fderiv ℝ f (r • om (t, x))) (ee 1) + cos x * (fderiv ℝ f (r • om (t, x))) (ee 2))) -/ ring
  · rw [← integral_add (csi (by fun_prop)) (csi (by fun_prop))]
    --> ⊢ ∫ (a : ℝ × ℝ), (fderiv ℝ f (r • om (a.1, a.2))) (r • (-sin a.1 • ee 0 + (cos a.1 * cos a.2) • ee 1 + (cos a.1 * sin a.2) • ee 2)) * (fderiv ℝ f (r • om (a.1, a.2))) (r • (-sin a.1 • ee 0 + (cos a.1 * cos a.2) • ee 1 + (cos a.1 * sin a.2) • ee 2)) + (fderiv ℝ f (r • om (a.1, a.2))) (r • (-sin a.2 • ee 1 + cos a.2 • ee 2)) * (fderiv ℝ f (r • om (a.1, a.2))) (r • (-sin a.2 • ee 1 + cos a.2 • ee 2)) ∂sg = …
    congr 1; ext ⟨t,x⟩
    --> t x : ℝ  ⊢ (long)
    simp only [gs]
    generalize fderiv ℝ f _ = L
    --> L : Space →L[ℝ] ℝ
    --> ⊢ L (r • (-sin t • ee 0 + (cos t * cos x) • ee 1 + (cos t * sin x) • ee 2)) * L (r • (-sin t • ee 0 + (cos t * cos x) • ee 1 + (cos t * sin x) • ee 2)) + L (r • (-sin x • ee 1 + cos x • ee 2)) * L (r • (-sin x • ee 1 + cos x • ee 2)) = r ^ 2 * (∑ k, L (ee k) ^ 2 - L (om (t, x)) ^ 2)
    simp only [om, map_add, map_smul, smul_eq_mul, Fin.sum_univ_three]
    --> ⊢ r * (-sin t * L (ee 0) + cos t * cos x * L (ee 1) + cos t * sin x * L (ee 2)) * (r * (-sin t * L (ee 0) + cos t * cos x * L (ee 1) + cos t * sin x * L (ee 2))) + r * (-sin x * L (ee 1) + cos x * L (ee 2)) * (r * (-sin x * L (ee 1) + cos x * L (ee 2))) = r ^ 2 * (L (ee 0) ^ 2 + L (ee 1) ^ 2 + L (ee 2) ^ 2 - (cos t * L (ee 0) + sin t * cos x * L (ee 1) + sin t * sin x * L (ee 2)) ^ 2)
    ring_nf; simp only [sin_sq]; ring
lemma pol2 (f : ℝ → ℝ → ENNReal) (h : Measurable fun p : ℝ×ℝ => f p.1 p.2) :
    ∫⁻ x, ∫⁻ y, f x y = ∫⁻ t in Ioo (-π) π, ∫⁻ r in Ioi 0, .ofReal r*f (r*cos t) (r*sin t) := by
  rw [← lintegral_prod _ h.aemeasurable, ← Measure.volume_eq_prod, ← lintegral_comp_polarCoord_symm, polarCoord_target, Measure.volume_eq_prod, ← Measure.prod_restrict, lintegral_prod_symm]
  · rfl
  · exact (Measurable.mul (by fun_prop) (h.comp continuous_polarCoord_symm.measurable)).aemeasurable
abbrev sR := wd (Ioi 0) fun r => 4*π*r^2
lemma pol3 : Measure.map (fun q : ℝ×ℝ×ℝ => q.1 • om q.2) (sR.prod sg) = volume := by
  refine Measure.ext_of_lintegral _ fun F hF => Eq.symm ?_
  --> F : Space → ENNReal;  hF : Measurable F
  --> ⊢ ∫⁻ (a : Space), F a ∂volume = ∫⁻ (a : Space), F a ∂Measure.map (fun q => q.1 • om q.2) (sR.prod sg)
  have m : MeasurePreserving (fun q : ℝ×ℝ×ℝ => q.1 • ee 0+q.2.1 • ee 1+q.2.2 • ee 2) (volume.prod (volume.prod volume)) volume := by
    convert (PiLp.volume_preserving_toLp (Fin 3)).comp ((volume_preserving_piFinSuccAbove (fun _ : Fin 3 => ℝ) 0).symm.comp ((MeasurePreserving.id volume).prod (volume_preserving_finTwoArrow ℝ).symm)) using 1
    --> ⊢ measureSpaceOfInnerProductSpace.toMeasurableSpace = WithLp.measurableSpace 2 (Fin 3 → ℝ)
    all_goals try rfl
    --> ⊢ … = WithLp.toLp 2 ∘ ⇑(MeasurableEquiv.piFinSuccAbove (fun x => ℝ) 0).symm ∘ Prod.map id ⇑MeasurableEquiv.finTwoArrow.symm
    ext q k; /-> q : ℝ × ℝ × ℝ;  k : Fin 3  ⊢ (q.1 • ee 0 + q.2.1 • ee 1 + q.2.2 • ee 2).ofLp k = ((WithLp.toLp 2 ∘ …) q).ofLp k -/ fin_cases k <;> simp [ee] <;> rfl
  have T (a b c : Measure ℝ) [SFinite b] [SFinite c] (f : ℝ×ℝ×ℝ → ENNReal) (h : Measurable f) : ∫⁻ q, f q ∂a.prod (b.prod c) = ∫⁻ x, ∫⁻ y, ∫⁻ z, f (x,y,z) ∂c ∂b ∂a := by
    rw [lintegral_prod _ h.aemeasurable]; /-> ⊢ ∫⁻ (x : ℝ), ∫⁻ (y : ℝ × ℝ), f (x, y) ∂b.prod c ∂a = ∫⁻ (x : ℝ), ∫⁻ (y : ℝ), ∫⁻ (z : ℝ), f (x, y, z) ∂c ∂b ∂a -/ exact lintegral_congr fun x => lintegral_prod _ (by fun_prop)
  rw [← m.lintegral_comp hF, lintegral_map hF (by fun_prop), T _ _ _ _ (by fun_prop), T _ _ _ _ (by fun_prop)]
  --> ⊢ ∫⁻ (x : ℝ), ∫⁻ (y : ℝ), ∫⁻ (z : ℝ), F ((x, y, z).1 • ee 0 + (x, y, z).2.1 • ee 1 + (x, y, z).2.2 • ee 2) ∂volume ∂volume ∂volume = ∫⁻ (x : ℝ), ∫⁻ (y : ℝ), ∫⁻ (z : ℝ), F ((x, y, z).1 • om (x, y, z).2) ∂sP ∂sT ∂sR
  calc _ = ∫⁻ z : ℝ, ∫⁻ p in Ioo (-π) π, ∫⁻ s, .ofReal s*F (z • ee 0+(s*cos p) • ee 1+(s*sin p) • ee 2) := by
        refine lintegral_congr fun z => ?_
        --> z : ℝ
        --> ⊢ ∫⁻ (y : ℝ), ∫⁻ (z_1 : ℝ), F ((z, y, z_1).1 • ee 0 + (z, y, z_1).2.1 • ee 1 + (z, y, z_1).2.2 • ee 2) ∂volume ∂volume = …
        rw [pol2 _ (by fun_prop)]
        --> ⊢ ∫⁻ (t : ℝ) in Ioo (-π) π, ∫⁻ (r : ℝ) in Ioi 0, ENNReal.ofReal r * F ((z, r * cos t, r * sin t).1 • ee 0 + (z, r * cos t, r * sin t).2.1 • ee 1 + (z, r * cos t, r * sin t).2.2 • ee 2) = …
        refine lintegral_congr fun p => setLIntegral_eq_of_support_subset fun s hs => ?_
        --> p s : ℝ
        --> hs : s ∈ Function.support fun r => ENNReal.ofReal r * F ((z, r * cos p, r * sin p).1 • ee 0 + (z, r * cos p, r * sin p).2.1 • ee 1 + (z, r * cos p, r * sin p).2.2 • ee 2)
        --> ⊢ s ∈ Ioi 0
        simp at hs; /-> hs : 0 < s ∧ ¬F (z • ee 0 + (s * cos p) • ee 1 + (s * sin p) • ee 2) = 0 -/ exact hs.1
    _ = ∫⁻ p in Ioo (-π) π, ∫⁻ z : ℝ, ∫⁻ s, .ofReal s*F (z • ee 0+(s*cos p) • ee 1+(s*sin p) • ee 2) :=
        lintegral_lintegral_swap (Measurable.aemeasurable (Measurable.lintegral_prod_right (by fun_prop)))
    _ = ∫⁻ p, ∫⁻ t, ∫⁻ r, F (r • om (t,p)) ∂sR ∂sT ∂sP := by
        rw [sP, wdl (by fun_prop)]
        --> ⊢ … = ∫⁻ (x : ℝ) in Ioo (-π) π, ENNReal.ofReal (2 * π)⁻¹ * ∫⁻ (t : ℝ), ∫⁻ (r : ℝ), F (r • om (t, x)) ∂sR ∂sT
        refine lintegral_congr fun p => ?_
        --> p : ℝ  ⊢ … = ENNReal.ofReal (2 * π)⁻¹ * ∫⁻ (t : ℝ), ∫⁻ (r : ℝ), F (r • om (t, p)) ∂sR ∂sT
        rw [pol2 _ (by fun_prop), sT, wdl (by fun_prop), ← lintegral_const_mul' _ _ ENNReal.ofReal_ne_top,
          ← Ioc_union_Ioo_eq_Ioo (neg_nonpos.2 pi_pos.le) pi_pos, lintegral_union measurableSet_Ioo (by rw [Set.disjoint_left]; grind), setLIntegral_eq_zero measurableSet_Ioc, zero_add]
        --> ⊢ ∫⁻ (a : ℝ) in Ioo 0 π, ∫⁻ (r : ℝ) in Ioi 0, ENNReal.ofReal r * (ENNReal.ofReal (r * sin a) * F ((r * cos a) • ee 0 + (r * sin a * cos p) • ee 1 + (r * sin a * sin p) • ee 2)) = ∫⁻ (a : ℝ) in Ioo 0 π, ENNReal.ofReal (2 * π)⁻¹ * (ENNReal.ofReal (sin a / 2) * ∫⁻ (r : ℝ), F (r • om (a, p)) ∂sR)
        · refine setLIntegral_congr_fun measurableSet_Ioo fun t ht => ?_
          --> t : ℝ;  ht : t ∈ Ioo 0 π
          --> ⊢ ∫⁻ (r : ℝ) in Ioi 0, ENNReal.ofReal r * (ENNReal.ofReal (r * sin t) * F ((r * cos t) • ee 0 + (r * sin t * cos p) • ee 1 + (r * sin t * sin p) • ee 2)) = ENNReal.ofReal (2 * π)⁻¹ * (ENNReal.ofReal (sin t / 2) * ∫⁻ (r : ℝ), F (r • om (t, p)) ∂sR)
          have := sin_pos_of_mem_Ioo ht
          --> this : 0 < sin t
          rw [wdl (by fun_prop), ← lintegral_const_mul' _ _ ENNReal.ofReal_ne_top, ← lintegral_const_mul' _ _ ENNReal.ofReal_ne_top]
          --> ⊢ … = ∫⁻ (a : ℝ) in Ioi 0, ENNReal.ofReal (2 * π)⁻¹ * (ENNReal.ofReal (sin t / 2) * (ENNReal.ofReal (4 * π * a ^ 2) * F (a • om (t, p))))
          refine setLIntegral_congr_fun measurableSet_Ioi fun r (hr : 0 < r) => ?_
          --> r : ℝ;  hr : 0 < r
          --> ⊢ … = ENNReal.ofReal (2 * π)⁻¹ * (ENNReal.ofReal (sin t / 2) * (ENNReal.ofReal (4 * π * r ^ 2) * F (r • om (t, p))))
          simp only [← mul_assoc]
          --> ⊢ ENNReal.ofReal r * ENNReal.ofReal (r * sin t) * … = ENNReal.ofReal (2 * π)⁻¹ * ENNReal.ofReal (sin t / 2) * ENNReal.ofReal (4 * π * r ^ 2) * F (r • om (t, p))
          congr 1
          --> ⊢ ENNReal.ofReal r * ENNReal.ofReal (r * sin t) = ENNReal.ofReal (2 * π)⁻¹ * ENNReal.ofReal (sin t / 2) * ENNReal.ofReal (4 * π * r ^ 2)
          · iterate 3 rw [← ENNReal.ofReal_mul (by positivity)]
            --> ⊢ ENNReal.ofReal (r * (r * sin t)) = ENNReal.ofReal ((2 * π)⁻¹ * (sin t / 2) * (4 * π * r ^ 2))
            congr 1; field_simp; /-> ⊢ 2 ^ 2 = 4 -/ ring
          --> ⊢ F ((r * cos t) • ee 0 + (r * sin t * cos p) • ee 1 + (r * sin t * sin p) • ee 2) = F (r • om (t, p))
          · congr 1; simp only [om]; /-> ⊢ … + (r * sin t * sin p) • ee 2 = r • (cos t • ee 0 + (sin t * cos p) • ee 1 + (sin t * sin p) • ee 2) -/ module
        --> ⊢ EqOn (fun a => ∫⁻ (r : ℝ) in Ioi 0, ENNReal.ofReal r * (ENNReal.ofReal (r * sin a) * F ((r * cos a) • ee 0 + (r * sin a * cos p) • ee 1 + (r * sin a * sin p) • ee 2))) 0 (Ioc (-π) 0)
        · intro t ht
          --> t : ℝ;  ht : t ∈ Ioc (-π) 0
          --> ⊢ (fun a => ∫⁻ (r : ℝ) in Ioi 0, ENNReal.ofReal r * (ENNReal.ofReal (r * sin a) * F ((r * cos a) • ee 0 + (r * sin a * cos p) • ee 1 + (r * sin a * sin p) • ee 2))) t = 0 t
          refine setLIntegral_eq_zero measurableSet_Ioi fun r (hr : 0 < r) => ?_
          --> r : ℝ;  hr : 0 < r
          --> ⊢ ENNReal.ofReal r * (ENNReal.ofReal (r * sin t) * F ((r * cos t) • ee 0 + (r * sin t * cos p) • ee 1 + (r * sin t * sin p) • ee 2)) = 0 r
          simp [mul_nonpos_of_nonneg_of_nonpos hr.le (sin_nonpos_of_nonpos_of_neg_pi_le ht.2 ht.1.le)]
    _ = ∫⁻ t, ∫⁻ p, ∫⁻ r, F (r • om (t,p)) ∂sR ∂sP ∂sT := lintegral_lintegral_swap (Measurable.aemeasurable (Measurable.lintegral_prod_right (by fun_prop)))
    _ = ∫⁻ t, ∫⁻ r, ∫⁻ p, F (r • om (t,p)) ∂sP ∂sR ∂sT := lintegral_congr fun t => lintegral_lintegral_swap (by fun_prop)
    _ = _ := lintegral_lintegral_swap (Measurable.aemeasurable (Measurable.lintegral_prod_right (by fun_prop)))
def JJ (F : Space → ℝ) (r : ℝ) := 4*π*r^2*∫ p, F (r • om p) ∂sg
lemma polar {F : Space → ℝ} (h : Integrable F) : IntegrableOn (JJ F) (Ioi 0) ∧ ∫ x, F x = ∫ r in Ioi 0, JJ F r := by
  rw [← pol3] at h ⊢
  --> h : Integrable F (Measure.map (fun q => q.1 • om q.2) (sR.prod sg))
  --> ⊢ IntegrableOn (JJ F) (Ioi 0) volume ∧ ∫ (x : Space), F x ∂Measure.map (fun q => q.1 • om q.2) (sR.prod sg) = ∫ (r : ℝ) in Ioi 0, JJ F r
  have i := h.comp_measurable (by fun_prop)
  --> i : Integrable (F ∘ fun q => q.1 • om q.2) (sR.prod sg)
  constructor
  --> ⊢ IntegrableOn (JJ F) (Ioi 0) volume
  · have := i.integral_prod_left
    --> this : Integrable (fun x => ∫ (y : ℝ × ℝ), (F ∘ fun q => q.1 • om q.2) (x, y) ∂sg) sR
    rw [sR, wd, integrable_withDensity_iff_integrable_smul' (by fun_prop) (by simp)] at this
    --> this : Integrable (fun x => (ENNReal.ofReal (4 * π * x ^ 2)).toReal • …) (volume.restrict (Ioi 0))
    refine this.congr (.of_forall fun r => ?_)
    --> r : ℝ
    --> ⊢ (fun x => (ENNReal.ofReal (4 * π * x ^ 2)).toReal • ∫ (y : ℝ × ℝ), (F ∘ fun q => q.1 • om q.2) (x, y) ∂sg) r = JJ F r
    beta_reduce; rw [ENNReal.toReal_ofReal (by positivity)]; /-> ⊢ (4 * π * r ^ 2) • ∫ (y : ℝ × ℝ), (F ∘ fun q => q.1 • om q.2) (r, y) ∂sg = JJ F r -/ rfl
  --> ⊢ ∫ (x : Space), F x ∂Measure.map (fun q => q.1 • om q.2) (sR.prod sg) = ∫ (r : ℝ) in Ioi 0, JJ F r
  · rw [integral_map (by fun_prop) h.1]
    --> ⊢ ∫ (x : ℝ × ℝ × ℝ), F (x.1 • om x.2) ∂sR.prod sg = ∫ (r : ℝ) in Ioi 0, JJ F r
    exact (integral_prod _ i).trans (wdi measurableSet_Ioi (by fun_prop) (fun _ _ => by positivity) _)
lemma JJi {F : Space → ℝ} (h : Integrable F) {a b : ℝ} (ha : 0 ≤ a) (ab : a ≤ b) : IntervalIntegrable (JJ F) volume a b :=
  (intervalIntegrable_iff_integrableOn_Ioc_of_le ab).2 ((polar h).1.mono_set fun x hx => ha.trans_lt hx.1)
lemma JJle {F : Space → ℝ} (h : Integrable F) {R : ℝ} (hR : 0 ≤ R) (p : ∀ x, R < ‖x‖ → 0 ≤ F x) : ∫ r in 0..R, JJ F r ≤ ∫ x, F x := by
  rw [(polar h).2, ← intervalIntegral.integral_interval_add_Ioi (polar h).1 ((polar h).1.mono_set (Ioi_subset_Ioi hR)), le_add_iff_nonneg_right]
  --> ⊢ 0 ≤ ∫ (x : ℝ) in Ioi R, JJ F x ∂volume
  exact setIntegral_nonneg measurableSet_Ioi fun r (hr : R < r) => mul_nonneg (by positivity) (integral_nonneg fun q => p _ (by rwa [omn (by linarith)]))
lemma rot (k : ℝ → ℝ → ℝ) (y : Space) : ∫ x : Space, k ‖x‖ ‖x-y‖ = ∫ x : Space, k ‖x‖ ‖x-‖y‖ • ee 0‖ := by
  obtain ⟨L, h⟩ : ∃ L : Space ≃ₗᵢ[ℝ] Space, L y = ‖y‖ • ee 0 := ⟨_, Submodule.reflection_sub (by simp [norm_smul, ee])⟩
  symm
  --> ⊢ ∫ (x : Space), k ‖x‖ ‖x - ‖y‖ • ee 0‖ = ∫ (x : Space), k ‖x‖ ‖x - y‖
  rw [← L.measurePreserving.integral_comp L.toHomeomorph.measurableEmbedding, ← h]
  --> ⊢ ∫ (x : Space), k ‖L x‖ ‖L x - L y‖ ∂volume = ∫ (x : Space), k ‖x‖ ‖x - y‖
  simp only [← map_sub, L.norm_map]
lemma sgi (f : ℝ → ℝ) : ∫ p, f p.1 ∂sg = ∫ x in 0..π, sin x/2*f x := by
  rw [integral_fun_fst, sTi]; /-> ⊢ sP.real univ • ∫ (x : ℝ) in 0..π, sin x / 2 * f x = ∫ (x : ℝ) in 0..π, sin x / 2 * f x -/ simp
lemma newt {r s : ℝ} (hr : 0 < r) (hs : 0 ≤ s) (ne : r ≠ s) : ∫ p, ‖r • om p-s • ee 0‖⁻¹ ∂sg = (max r s)⁻¹ := by
  rcases hs.eq_or_lt with rfl|hs
  --> hs : 0 ≤ 0;  ne : r ≠ 0  ⊢ ∫ (p : ℝ × ℝ), ‖r • om p - 0 • ee 0‖⁻¹ ∂sg = (max r 0)⁻¹
  · simp [omn hr.le, hr.le]
  --> hs : 0 < s
  have e (p) : ‖r • om p-s • ee 0‖ = √(r^2+s^2-2*r*s*cos p.1) := by rw [← omd, sqrt_sq (norm_nonneg _)]
  have po (t) : 0 < r^2+s^2-2*r*s*cos t := by
    have := sub_ne_zero.2 ne
    --> this : r - s ≠ 0
    have : 0 < (r-s)^2 := by positivity
    nlinarith [cos_le_one t, mul_pos hr hs]
  simp only [e]
  --> ⊢ ∫ (p : ℝ × ℝ), (√(r ^ 2 + s ^ 2 - 2 * r * s * cos p.1))⁻¹ ∂sg = (max r s)⁻¹
  rw [sgi fun t => (√(r^2+s^2-2*r*s*cos t))⁻¹, intervalIntegral.integral_eq_sub_of_hasDerivAt (f := fun t => √(r^2+s^2-2*r*s*cos t)/(2*r*s))]
  --> ⊢ √(r ^ 2 + s ^ 2 - 2 * r * s * cos π) / (2 * r * s) - √(r ^ 2 + s ^ 2 - 2 * r * s * cos 0) / (2 * r * s) = (max r s)⁻¹
  · rw [show r^2+s^2-2*r*s*cos π = (r+s)^2 by simp; ring, show r^2+s^2-2*r*s*cos 0 = (r-s)^2 by simp; ring, sqrt_sq (by positivity), sqrt_sq_eq_abs]
    --> ⊢ (r + s) / (2 * r * s) - |r - s| / (2 * r * s) = (max r s)⁻¹
    rcases le_total r s with h|h
    --> h : r ≤ s
    · rw [max_eq_right h, abs_of_nonpos (by linarith)]; field_simp; /-> ⊢ r + s - -(r - s) = r * 2 -/ ring
    --> h : s ≤ r
    · rw [max_eq_left h, abs_of_nonneg (by linarith)]; field_simp; /-> ⊢ r + s - (r - s) = s * 2 -/ ring
  --> ⊢ ∀ x ∈ uIcc 0 π, HasDerivAt (fun t => √(r ^ 2 + s ^ 2 - 2 * r * s * cos t) / (2 * r * s)) (sin x / 2 * (√(r ^ 2 + s ^ 2 - 2 * r * s * cos x))⁻¹) x
  · intro t _
    --> t : ℝ;  a✝ : t ∈ uIcc 0 π  ⊢ HasDerivAt … (sin t / 2 * (√(r ^ 2 + s ^ 2 - 2 * r * s * cos t))⁻¹) t
    refine (((((hasDerivAt_cos t).const_mul (2*r*s)).const_sub (r^2+s^2)).sqrt (po t).ne').div_const _).congr_deriv ?_
    --> ⊢ -(2 * r * s * -sin t) / (2 * …) / (2 * r * s) = sin t / 2 * …
    field_simp
  --> ⊢ IntervalIntegrable (fun x => sin x / 2 * (√(r ^ 2 + s ^ 2 - 2 * r * s * cos x))⁻¹) volume 0 π
  · exact (Continuous.mul (by fun_prop) (Continuous.inv₀ (by fun_prop) fun t => (sqrt_pos.2 (po t)).ne')).intervalIntegrable _ _
lemma newt2 (r s : ℝ) : ∫ p, ‖r • om p-s • ee 0‖ ∂sg ≤ √(r^2+s^2) := by
  have c : Continuous fun p => ‖r • om p-s • ee 0‖ := by fun_prop
  have := cvp sg c c 1 0 0 (fun x y => by simp [sq_nonneg])
  --> this : 0 ≤ ((1 * cv sg (fun p => ‖r • om p - s • ee 0‖) fun p => ‖r • om p - s • ee 0‖) + 0 * cv sg (fun p => ‖r • om p - s • ee 0‖) fun p => ‖r • om p - s • ee 0‖) + 0 * cv sg (fun p => ‖r • om p - s • ee 0‖) fun p => ‖r • om p - s • ee 0‖
  simp only [cv, ← sq, omd] at this
  --> this : 0 ≤ 1 * (∫ (x : ℝ × ℝ), r ^ 2 + s ^ 2 - 2 * r * s * cos x.1 ∂sg - (∫ (x : ℝ × ℝ), ‖r • om x - s • ee 0‖ ∂sg) ^ 2) + 0 * (∫ (x : ℝ × ℝ), r ^ 2 + s ^ 2 - 2 * r * s * cos x.1 ∂sg - (∫ (x : ℝ × ℝ), ‖r • om x - s • ee 0‖ ∂sg) ^ 2) + 0 * (∫ (x : ℝ × ℝ), r ^ 2 + s ^ 2 - 2 * r * s * cos x.1 ∂sg - (∫ (x : ℝ × ℝ), ‖r • om x - s • ee 0‖ ∂sg) ^ 2)
  have z : ∫ p, cos p.1 ∂sg = 0 := by rw [sgi]; /-> ⊢ ∫ (x : ℝ) in 0..π, sin x / 2 * cos x = 0 -/ simp [div_mul_eq_mul_div, integral_sin_mul_cos₁]
  rw [integral_sub (csi (by fun_prop)) (csi (by fun_prop)), integral_const_mul, z] at this
  --> this : 0 ≤ 1 * (∫ (a : ℝ × ℝ), r ^ 2 + s ^ 2 ∂sg - 2 * r * s * 0 - …) + 0 * (∫ (a : ℝ × ℝ), r ^ 2 + s ^ 2 ∂sg - 2 * r * s * 0 - …) + 0 * (∫ (a : ℝ × ℝ), r ^ 2 + s ^ 2 ∂sg - 2 * r * s * 0 - …)
  apply le_sqrt_of_sq_le; /-> ⊢ (∫ (p : ℝ × ℝ), ‖r • om p - s • ee 0‖ ∂sg) ^ 2 ≤ r ^ 2 + s ^ 2 -/ simpa using this
lemma locp (k : ℕ) (h : k < 3) : LocallyIntegrable fun x : Space => (‖x‖^k)⁻¹ := …  -- left out, as it's much like another proof
section
variable {E : Type} [NormedAddCommGroup E] [NormedSpace ℝ E] {f g : E → ℝ}
structure Cc (f : E → ℝ) : Prop where
  c : Continuous f
  k : HasCompactSupport f
structure Ts (f : E → ℝ) : Prop where
  s : Sm f
  k : HasCompactSupport f
lemma Ts.cc (h : Ts f) : Cc f := ⟨h.s.continuous, h.k⟩
lemma Sm.cd (h : Sm f) (v : E) : Continuous fun x => fderiv ℝ f x v := h.cf.clm_apply continuous_const
lemma Ts.d (h : Ts f) (v : E) : Cc fun x => fderiv ℝ f x v := ⟨h.s.cd v, h.k.fderiv_apply ℝ v⟩
lemma Cc.ml (h : Cc f) (c : Continuous g) : Cc fun x => g x*f x := ⟨c.mul h.c, h.k.mul_left⟩
lemma Cc.mr (h : Cc f) (c : Continuous g) : Cc fun x => f x*g x := ⟨h.c.mul c, h.k.mul_right⟩
lemma Cc.sq (h : Cc f) : Cc fun x => f x^2 := by simpa [pow_two] using h.ml h.c
lemma Ts.mr (h : Ts f) (c : Sm g) : Ts fun x => f x*g x := ⟨h.s.mul c, h.k.mul_right⟩
lemma Ts.ml (h : Ts f) (c : Sm g) : Ts fun x => g x*f x := ⟨c.mul h.s, h.k.mul_left⟩
lemma Ts.add (h : Ts f) (c : Ts g) : Ts fun x => f x+g x := ⟨h.s.add c.s, h.k.add c.k⟩
lemma Ts.sum {ι} (s : Finset ι) {f : ι → E → ℝ} (h : ∀ i, Ts (f i)) : Ts fun x => ∑ i ∈ s, f i x := …  -- left out, as it's much like another proof
lemma Cc.rad (h : Cc f) : ∃ R > 0, ∀ x, R ≤ ‖x‖ → f x = 0 := h.k.exists_pos_le_norm
variable [MeasureSpace E] [BorelSpace E]
lemma Cc.i [IsFiniteMeasureOnCompacts (volume : Measure E)] (h : Cc f) : Integrable f := h.c.integrable_of_hasCompactSupport h.k
lemma Cc.li (h : Cc f) (l : LocallyIntegrable g) : Integrable fun x => g x*f x := l.integrable_smul_right_of_hasCompactSupport h.c h.k
end
lemma gsi {f} (h : Ts f) : Integrable (gs f) := integrable_finset_sum _ fun k _ => (h.d _).sq.i
lemma gs0 (f x) : 0 ≤ gs f x := by unfold gs; positivity
lemma rayd {f : Space → ℝ} (h : Sm f) (r : ℝ) (p) : HasDerivAt (fun r : ℝ => f (r • om p)) (fderiv ℝ f (r • om p) (om p)) r :=
  ((h.df _).comp_hasDerivAt r ((hasDerivAt_id r).smul_const (om p))).congr_deriv (by simp)
lemma lex (L : Space →L[ℝ] ℝ) (v : Space) : L v = ∑ k, v k*L (ee k) := by
  have : v = ∑ k, v k • ee k := by ext k; fin_cases k <;> simp [ee, Fin.sum_univ_three]
  conv_lhs => rw [this]
  simp
lemma gsle (f x p) : fderiv ℝ f x (om p)^2 ≤ gs f x := by
  have := omn zero_le_one p
  --> this : ‖1 • om p‖ = 1
  rw [one_smul] at this
  --> this : ‖om p‖ = 1
  rw [lex]; refine (Finset.sum_mul_sq_le_sq_mul_sq _ _ _).trans ?_
  --> ⊢ (∑ i, (om p).ofLp i ^ 2) * ∑ i, (fderiv ℝ f x) (ee i) ^ 2 ≤ gs f x
  rw [← EuclideanSpace.real_norm_sq_eq, this]; /-> ⊢ 1 ^ 2 * ∑ i, (fderiv ℝ f x) (ee i) ^ 2 ≤ gs f x -/ simp [gs]
lemma hardy {f : Space → ℝ} (h : Ts f) : ∫ x, (‖x‖^2)⁻¹*f x^2 ≤ 4*∫ x, gs f x := by
  obtain ⟨R, hR, z⟩ := h.cc.rad
  --> R : ℝ;  hR : R > 0;  z : ∀ (x : Space), R ≤ ‖x‖ → f x = 0
  have c := h.cc.c
  --> c : Continuous f
  have c' := h.s.cf
  --> c' : Continuous (fderiv ℝ f)
  have i := h.cc.sq.li (locp 2 (by simp))
  --> i : Integrable (fun x => (‖x‖ ^ 2)⁻¹ * f x ^ 2) volume
  have j := (gsi h).const_mul 4
  --> j : Integrable (fun x => 4 * gs f x) volume
  rw [← sub_nonneg, ← integral_const_mul, ← integral_sub j i]
  --> ⊢ 0 ≤ ∫ (a : Space), 4 * gs f a - (‖a‖ ^ 2)⁻¹ * f a ^ 2
  refine le_trans ?_ (JJle (j.sub i) hR.le fun x hx => by simp [z x hx.le, gs0])
  --> ⊢ 0 ≤ ∫ (r : ℝ) in 0..R, JJ ((fun x => 4 * gs f x) - fun x => (‖x‖ ^ 2)⁻¹ * f x ^ 2) r
  refine le_trans ?_ (stor hR.le (csd (μ := sg) (by fun_prop) (by fun_prop) fun r p => (((hasDerivAt_id' r).fun_mul ((rayd h.s r p).fun_pow 2)).const_mul (-8*π))) (JJi (j.sub i) le_rfl hR.le) fun r hr => ?_)
  --> ⊢ 0 ≤ ∫ (x : ℝ × ℝ), -8 * π * (R * f (R • om x) ^ 2) ∂sg - ∫ (x : ℝ × ℝ), -8 * π * (0 * f (0 • om x) ^ 2) ∂sg
  · simp [fun p => z _ (omn hR.le p).ge]
  --> r : ℝ;  hr : r ∈ Ioo 0 R
  --> ⊢ ∫ (x : ℝ × ℝ), -8 * π * (1 * f (r • om x) ^ 2 + r * (↑2 * f (r • om x) ^ (2 - 1) * (fderiv ℝ f (r • om x)) (om x))) ∂sg ≤ …
  · have r0 := hr.1
    --> r0 : 0 < r
    rw [JJ, ← integral_const_mul]
    --> ⊢ … ≤ ∫ (a : ℝ × ℝ), 4 * π * r ^ 2 * … (r • om a) ∂sg
    simp only [Pi.sub_apply, omn r0.le]
    --> ⊢ … ≤ ∫ (a : ℝ × ℝ), 4 * π * r ^ 2 * (4 * gs f (r • om a) - (r ^ 2)⁻¹ * f (r • om a) ^ 2) ∂sg
    refine integral_mono (csi (by fun_prop)) (csi (by unfold gs; fun_prop)) fun p => ?_
    --> p : ℝ × ℝ
    --> ⊢ -8 * π * (1 * f (r • om p) ^ 2 + r * (↑2 * f (r • om p) ^ (2 - 1) * (fderiv ℝ f (r • om p)) (om p))) ≤ 4 * π * r ^ 2 * (4 * gs f (r • om p) - (r ^ 2)⁻¹ * f (r • om p) ^ 2)
    have := mul_le_mul_of_nonneg_left (gsle f (r • om p) p) (sq_nonneg r)
    --> this : r ^ 2 * (fderiv ℝ f (r • om p)) (om p) ^ 2 ≤ r ^ 2 * gs f (r • om p)
    have := sq_nonneg (2*r*fderiv ℝ f (r • om p) (om p)+f (r • om p))
    --> this : 0 ≤ (2 * r * (fderiv ℝ f (r • om p)) (om p) + f (r • om p)) ^ 2
    norm_num; field_simp; /-> ⊢ -(8 * f (r • om p) * (f (r • om p) + r * 2 * (fderiv ℝ f (r • om p)) (om p))) ≤ 4 * (r ^ 2 * 4 * gs f (r • om p) - f (r • om p) ^ 2) -/ linarith
lemma loc1 (y : Space) : LocallyIntegrable fun x : Space => ‖x-y‖⁻¹ := by
  have := locp 1 (by simp)
  rw [← map_add_right_eq_self volume (-y)] at this
  simpa [Function.comp_def, sub_eq_add_neg] using (locallyIntegrable_map_homeomorph (Homeomorph.addRight (-y))).1 this
lemma Ts.tr {f : Space → ℝ} (h : Ts f) (y) : Ts fun x => f (x+y) := ⟨h.s.comp (by fun_prop), h.k.comp_homeomorph (Homeomorph.addRight y)⟩
lemma gstr (f : Space → ℝ) (y x) : gs (fun x => f (x+y)) x = gs f (x+y) := by simp [gs, fderiv_comp_add_right]
lemma coul1 {f : Space → ℝ} (h : Ts f) (y) : ∫ x, ‖x-y‖⁻¹*f x^2 ≤ ∫ x, (136⁻¹*gs f x+136*f x^2) := by
  have H {f : Space → ℝ} (h : Ts f) : ∫ x, ‖x-0‖⁻¹*f x^2 ≤ ∫ x, (136⁻¹*gs f x+136*f x^2) := by
    have i := (h.cc.sq.li (locp 2 (by simp))).const_mul 544⁻¹
    --> i : Integrable (fun x => 544⁻¹ * ((‖x‖ ^ 2)⁻¹ * f x ^ 2)) volume
    have j := h.cc.sq.i.const_mul 136
    --> j : Integrable (fun x => 136 * f x ^ 2) volume
    refine (integral_mono (h.cc.sq.li (loc1 0)) (i.fun_add j) fun x => ?_).trans ?_
    --> x : Space  ⊢ ‖x - 0‖⁻¹ * f x ^ 2 ≤ 544⁻¹ * ((‖x‖ ^ 2)⁻¹ * f x ^ 2) + 136 * f x ^ 2
    · simp only [sub_zero, ← inv_pow]; /-> ⊢ ‖x‖⁻¹ * f x ^ 2 ≤ 544⁻¹ * (‖x‖⁻¹ ^ 2 * f x ^ 2) + 136 * f x ^ 2 -/ linarith [sq_nonneg ((‖x‖⁻¹-272)*f x)]
    --> ⊢ ∫ (x : Space), 544⁻¹ * ((‖x‖ ^ 2)⁻¹ * f x ^ 2) + 136 * f x ^ 2 ≤ ∫ (x : Space), 136⁻¹ * gs f x + 136 * f x ^ 2
    rw [integral_add i j, integral_add ((gsi h).const_mul _) j]
    --> ⊢ (∫ (a : Space), 544⁻¹ * ((‖a‖ ^ 2)⁻¹ * f a ^ 2)) + ∫ (a : Space), 136 * f a ^ 2 ≤ (∫ (a : Space), 136⁻¹ * gs f a) + ∫ (a : Space), 136 * f a ^ 2
    simp only [integral_const_mul]; /-> ⊢ (544⁻¹ * ∫ (a : Space), (‖a‖ ^ 2)⁻¹ * f a ^ 2) + 136 * ∫ (a : Space), f a ^ 2 ≤ (136⁻¹ * ∫ (a : Space), gs f a) + 136 * ∫ (a : Space), f a ^ 2 -/ linarith [hardy h]
  rw [← integral_add_right_eq_self _ y, ← integral_add_right_eq_self (fun x => 136⁻¹*gs f x+136*f x^2) y]
  --> ⊢ ∫ (x : Space), ‖x + y - y‖⁻¹ * f (x + y) ^ 2 ∂volume ≤ ∫ (x : Space), 136⁻¹ * gs f (x + y) + 136 * f (x + y) ^ 2 ∂volume
  simpa [gstr] using H (h.tr y)
abbrev Cf (n : ℕ) := Fin n → Space
section
variable {α : Type} [MeasureSpace α] {f g : α → ℝ} {a b : ℝ}
structure HI (f : α → ℝ) (a : ℝ) : Prop where
  i : Integrable f
  e : ∫ x, f x = a
lemma hi (h : Integrable f) : HI f (∫ x, f x) := ⟨h, rfl⟩
lemma HI.add (h : HI f a) (k : HI g b) : HI (fun x => f x+g x) (a+b) := ⟨h.i.add k.i, by rw [integral_add h.i k.i, h.e, k.e]⟩
lemma HI.m (h : HI f a) (c : ℝ) : HI (fun x => c*f x) (c*a) := ⟨h.i.const_mul c, by rw [integral_const_mul, h.e]⟩
lemma HI.sum {ι} [Fintype ι] {f : ι → α → ℝ} {a : ι → ℝ} (h : ∀ i, HI (f i) (a i)) : HI (fun x => ∑ i, f i x) (∑ i, a i) := …  -- left out, as it's much like another proof
lemma HI.le (h : HI f a) (k : HI g b) (l : ∀ x, f x ≤ g x) : a ≤ b := h.e ▸ k.e ▸ integral_mono h.i k.i l
lemma HI.ae (h : HI f a) (k : HI g b) (l : ∀ᵐ x, f x ≤ g x) : a ≤ b := h.e ▸ k.e ▸ integral_mono_ae h.i k.i l
lemma HI.cg (h : HI f a) (l : ∀ x, f x = g x) : HI g a := funext l ▸ h
lemma HI.nn (h : HI f a) (l : ∀ x, 0 ≤ f x) : 0 ≤ a := h.e ▸ integral_nonneg l
structure BI (f : α → ℝ) : Prop where
  m : Measurable f
  b : ∃ C, ∀ x, ‖f x‖ ≤ C
  i : Integrable f
lemma BI.mul {β : Type} [MeasureSpace β] {F : β → ℝ} {p : β → α} (h : BI f) (m : Measurable p) (i : Integrable F) : Integrable fun x => f (p x)*F x := by
  obtain ⟨C, c⟩ := h.b
  --> C : ℝ;  c : ∀ (x : α), ‖f x‖ ≤ C
  exact i.bdd_mul (h.m.comp m).aestronglyMeasurable (.of_forall fun x => c _)
lemma BI.sq (h : BI f) : Integrable fun x => f x^2 := by simpa [pow_two] using h.mul measurable_id h.i
lemma cauchy {c : ℝ} (h : HI (fun x => f x^2) a) (k : HI (fun x => f x*g x) b) (l : HI (fun x => g x^2) c) : b^2 ≤ a*c := by
  have := discrim_le_zero (a := a) (b := 2*b) (c := c) fun t => by
    --> t : ℝ  ⊢ 0 ≤ a * (t * t) + 2 * b * t + c
    linarith [(((h.m (t^2)).add (k.m (2*t))).add l).nn fun x => by linarith [sq_nonneg (t*f x+g x)]]
  --> this : discrim a (2 * b) c ≤ 0
  unfold discrim at this; /-> this : (2 * b) ^ 2 - 4 * a * c ≤ 0 -/ linarith
end
def VV (z : Space) : ℝ := (nuclei.map fun n => n.1/‖z-n.2‖).sum
lemma VVp : (∀ z, 0 ≤ VV z) ∧ LocallyIntegrable VV ∧ ∀ f, Ts f → ∫ z, VV z*f z^2 ≤ 34*∫ x, (136⁻¹*gs f x+136*f x^2) := by
  have a : (34:ℝ) = (nuclei.map Prod.fst).sum := by norm_num [nuclei]
  have b : ∀ n ∈ nuclei, 0 ≤ n.1 := by simp only [nuclei, List.forall_mem_cons]; /-> ⊢ 0 ≤ 6 ∧ 0 ≤ 8 ∧ 0 ≤ 6 ∧ 0 ≤ 7 ∧ 0 ≤ 1 ∧ 0 ≤ 1 ∧ 0 ≤ 1 ∧ 0 ≤ 1 ∧ 0 ≤ 1 ∧ 0 ≤ 1 ∧ 0 ≤ 1 ∧ ∀ x ∈ [], 0 ≤ x.1 -/ simp
  unfold VV; rw [a]; clear a; revert b
  --> ⊢ (∀ n ∈ nuclei, 0 ≤ n.1) → (∀ (z : Space), 0 ≤ (List.map (fun n => n.1 / ‖z - n.2‖) nuclei).sum) ∧ LocallyIntegrable (fun z => (List.map (fun n => n.1 / ‖z - n.2‖) nuclei).sum) volume ∧ ∀ (f : Space → ℝ), Ts f → ∫ (z : Space), (List.map (fun n => n.1 / ‖z - n.2‖) nuclei).sum * f z ^ 2 ≤ (List.map Prod.fst nuclei).sum * …
  induction nuclei with
  --> ⊢ (∀ n ∈ [], 0 ≤ n.1) → (∀ (z : Space), 0 ≤ (List.map (fun n => n.1 / ‖z - n.2‖) []).sum) ∧ LocallyIntegrable (fun z => (List.map (fun n => n.1 / ‖z - n.2‖) []).sum) volume ∧ ∀ (f : Space → ℝ), Ts f → ∫ (z : Space), (List.map (fun n => n.1 / ‖z - n.2‖) []).sum * f z ^ 2 ≤ (List.map Prod.fst []).sum * …
  | nil => simp [locallyIntegrable_const]
  | cons n l ih =>
    --> n : ℝ × Space;  l : List (ℝ × Space)
    --> ih : (∀ n ∈ l, 0 ≤ n.1) → (∀ (z : Space), 0 ≤ (List.map (fun n => n.1 / ‖z - n.2‖) l).sum) ∧ LocallyIntegrable (fun z => (List.map (fun n => n.1 / ‖z - n.2‖) l).sum) volume ∧ ∀ (f : Space → ℝ), Ts f → ∫ (z : Space), (List.map (fun n => n.1 / ‖z - n.2‖) l).sum * f z ^ 2 ≤ (List.map Prod.fst l).sum * ∫ (x : Space), 136⁻¹ * gs f x + 136 * f x ^ 2
    --> ⊢ (∀ n_1 ∈ n :: l, 0 ≤ n_1.1) → (∀ (z : Space), 0 ≤ (List.map (fun n => n.1 / ‖z - n.2‖) (n :: l)).sum) ∧ LocallyIntegrable (fun z => (List.map (fun n => n.1 / ‖z - n.2‖) (n :: l)).sum) volume ∧ ∀ (f : Space → ℝ), Ts f → ∫ (z : Space), (List.map (fun n => n.1 / ‖z - n.2‖) (n :: l)).sum * f z ^ 2 ≤ (List.map Prod.fst (n :: l)).sum * …
    rw [List.forall_mem_cons]; rintro ⟨p, q⟩
    --> p : 0 ≤ n.1;  q : ∀ x ∈ l, 0 ≤ x.1
    obtain ⟨a, b, c⟩ := ih q
    --> a : ∀ (z : Space), 0 ≤ (List.map (fun n => n.1 / ‖z - n.2‖) l).sum
    --> b : LocallyIntegrable (fun z => (List.map (fun n => n.1 / ‖z - n.2‖) l).sum) volume
    --> c : ∀ (f : Space → ℝ), Ts f → ∫ (z : Space), (List.map (fun n => n.1 / ‖z - n.2‖) l).sum * f z ^ 2 ≤ (List.map Prod.fst l).sum * ∫ (x : Space), 136⁻¹ * gs f x + 136 * f x ^ 2
    simp only [List.map_cons, List.sum_cons]
    --> ⊢ (∀ (z : Space), 0 ≤ n.1 / ‖z - n.2‖ + (List.map (fun n => n.1 / ‖z - n.2‖) l).sum) ∧ LocallyIntegrable (fun z => n.1 / ‖z - n.2‖ + (List.map (fun n => n.1 / ‖z - n.2‖) l).sum) volume ∧ ∀ (f : Space → ℝ), Ts f → ∫ (z : Space), (n.1 / ‖z - n.2‖ + (List.map (fun n => n.1 / ‖z - n.2‖) l).sum) * f z ^ 2 ≤ (n.1 + (List.map Prod.fst l).sum) * …
    refine ⟨fun z => add_nonneg (by positivity) (a z), ((loc1 n.2).smul n.1).add b, fun f h => ?_⟩
    --> f : Space → ℝ;  h : Ts f
    rw [((((hi (h.cc.sq.li (loc1 n.2))).m n.1).add (hi (h.cc.sq.li b))).cg fun x => by ring).e]
    --> ⊢ (n.1 * ∫ (x : Space), ‖x - n.2‖⁻¹ * f x ^ 2) + ∫ (x : Space), (List.map (fun n => n.1 / ‖x - n.2‖) l).sum * f x ^ 2 ≤ …
    linarith [c f h, mul_le_mul_of_nonneg_left (coul1 h n.2) p]
section
variable {n : ℕ}
def ins (i : Fin (n+1)) (z : Space) (X : Cf n) : Cf (n+1) := Fin.insertNth i z X
def rem (i : Fin (n+1)) (x : Cf (n+1)) : Cf n := fun j => x (i.succAbove j)
variable (i : Fin (n+1))
@[simp] lemma ins1 (z X) : ins i z X i = z := by simp [ins]
@[simp] lemma ins2 (z X j) : ins i z X (i.succAbove j) = X j := by simp [ins]
@[simp] lemma ins3 (z X) : rem i (ins i z X) = X := by funext j; simp [rem]
lemma cext {x y : Cf (n+1)} (a : x i = y i) (b : ∀ j, x (i.succAbove j) = y (i.succAbove j)) : x = y := funext ((Fin.forall_iff_succAbove i).2 ⟨a,b⟩)
def insL : Space × Cf n →L[ℝ] Cf (n+1) := LinearMap.toContinuousLinearMap
  { toFun := fun p => ins i p.1 p.2, map_add' := fun _ _ => by apply cext i <;> simp, map_smul' := fun _ _ => by apply cext i <;> simp }
def remL : Cf (n+1) →L[ℝ] Cf n := .pi fun j => .proj (i.succAbove j)
lemma n1 (z X) : ‖z‖ ≤ ‖ins i z X‖ := by simpa using norm_le_pi_norm (ins i z X) i
lemma n2 (z X) : ‖X‖ ≤ ‖ins i z X‖ := (pi_norm_le_iff_of_nonneg (norm_nonneg _)).2 fun j => by simpa using norm_le_pi_norm (ins i z X) (i.succAbove j)
lemma hcs {E : Type} [NormedAddCommGroup E] [ProperSpace E] {f : E → ℝ} (R : ℝ) (h : ∀ x, R ≤ ‖x‖ → f x = 0) : HasCompactSupport f :=
  .intro (isCompact_closedBall 0 R) fun x hx => h x (le_of_lt (by simpa using hx))
lemma Ts.s1 {u : Cf (n+1) → ℝ} (h : Ts u) (X) : Ts fun z => u (ins i z X) := by
  obtain ⟨R, _, r⟩ := h.cc.rad
  --> R : ℝ;  left✝ : R > 0;  r : ∀ (x : Cf (n + 1)), R ≤ ‖x‖ → u x = 0
  exact ⟨h.s.comp ((insL i).contDiff.comp (contDiff_prodMk_left X)), hcs R fun z k => r _ (k.trans (n1 ..))⟩
lemma Ts.s2 {u : Cf (n+1) → ℝ} (h : Ts u) (z) : Ts fun X => u (ins i z X) := by
  obtain ⟨R, _, r⟩ := h.cc.rad
  --> R : ℝ;  left✝ : R > 0;  r : ∀ (x : Cf (n + 1)), R ≤ ‖x‖ → u x = 0
  exact ⟨h.s.comp ((insL i).contDiff.comp (contDiff_prodMk_right z)), hcs R fun z k => r _ (k.trans (n2 ..))⟩
lemma Sm.ev {f : Space → ℝ} (h : Sm f) : Sm fun x : Cf (n+1) => f (x i) := h.comp (contDiff_apply ℝ _ i)
lemma Sm.rm {f : Cf n → ℝ} (h : Sm f) : Sm fun x => f (rem i x) := h.comp (remL i).contDiff
lemma Ts.ten {f : Space → ℝ} {t : Cf n → ℝ} (h : Ts f) (k : Ts t) : Ts fun x => f (x i)*t (rem i x) := by
  refine ⟨(h.s.ev i).mul (k.s.rm i), .of_support_subset_isCompact ((IsCompact.prod h.k k.k).image (insL i).continuous) fun x hx => ?_⟩
  --> x : Cf (n + 1);  hx : x ∈ Function.support fun x => f (x i) * t (rem i x)
  --> ⊢ x ∈ ⇑(insL i) '' tsupport f ×ˢ tsupport t
  refine ⟨(x i, rem i x), ⟨subset_tsupport _ (left_ne_zero_of_mul hx), subset_tsupport _ (right_ne_zero_of_mul hx)⟩, ?_⟩
  --> ⊢ (insL i) (x i, rem i x) = x
  change ins i _ _ = _; /-> ⊢ ins i (x i, rem i x).1 (x i, rem i x).2 = x -/ apply cext i <;> simp [rem]
def DD (u : Cf n → ℝ) (j : Fin n) (k : Fin 3) (x : Cf n) := fderiv ℝ u x (Pi.single j (ee k))
lemma Sm.d1 {u : Cf (n+1) → ℝ} (h : Sm u) (z X k) : DD u i k (ins i z X) = fderiv ℝ (fun z => u (ins i z X)) z (ee k) := by
  have : HasFDerivAt (fun z => u (ins i z X)) _ z := (h.df _).comp z ((insL i).hasFDerivAt.comp z (hasFDerivAt_prodMk_left z X))
  --> this : HasFDerivAt (fun z => u (ins i z X)) (fderiv ℝ u (ins i z X) ∘SL insL i ∘SL ContinuousLinearMap.inl ℝ Space (Cf n)) z
  rw [this.fderiv]; change fderiv ℝ u _ _ = fderiv ℝ u (ins i z X) (ins i (ee k) 0)
  --> ⊢ (fderiv ℝ u (ins i z X)) (Pi.single i (ee k)) = (fderiv ℝ u (ins i z X)) (ins i (ee k) 0)
  congr 1; /-> ⊢ Pi.single i (ee k) = ins i (ee k) 0 -/ apply cext i <;> simp
lemma Sm.h2 {u : Cf (n+1) → ℝ} (h : Sm u) (z X) : HasFDerivAt (fun X => u (ins i z X)) ((fderiv ℝ u (ins i z X)).comp ((insL i).comp (.inr ℝ _ _))) X :=
  (h.df _).comp X ((insL i).hasFDerivAt.comp X (hasFDerivAt_prodMk_right z X))
lemma inss (j v) : ins i 0 (Pi.single j v) = Pi.single (i.succAbove j) v := by apply cext i <;> simp [Pi.single_apply]
lemma Sm.d2 {u : Cf (n+1) → ℝ} (h : Sm u) (z X j k) : DD u (i.succAbove j) k (ins i z X) = DD (fun X => u (ins i z X)) j k X := by
  rw [DD, DD, (h.h2 i z X).fderiv, ← inss]; /-> ⊢ (fderiv ℝ u (ins i z X)) (ins i 0 (Pi.single j (ee k))) = (fderiv ℝ u (ins i z X) ∘SL insL i ∘SL ContinuousLinearMap.inr ℝ Space (Cf n)) (Pi.single j (ee k)) -/ rfl
lemma mpi : MeasurePreserving (fun p : Space × Cf n => ins i p.1 p.2) (volume.prod volume) volume := (volume_preserving_piFinSuccAbove (fun _ => Space) i).symm
lemma hip {F : Cf (n+1) → ℝ} {a} : HI F a ↔ HI (fun p : Space × Cf n => F (ins i p.1 p.2)) a := by
  have e := (MeasurableEquiv.piFinSuccAbove (fun _ => Space) i).symm.measurableEmbedding
  --> e : MeasurableEmbedding ⇑(MeasurableEquiv.piFinSuccAbove (fun x => Space) i).symm
  exact ⟨fun h => ⟨((mpi i).integrable_comp_emb e).2 h.i, ((mpi i).integral_comp e F).trans h.e⟩,
    fun h => ⟨((mpi i).integrable_comp_emb e).1 h.i, ((mpi i).integral_comp e F).symm.trans h.e⟩⟩
lemma HI.f1 {F : Cf (n+1) → ℝ} {a} (h : HI F a) : HI (fun X => ∫ z, F (ins i z X)) a :=
  have k := (hip i).1 h
  ⟨k.i.integral_prod_right, (integral_prod_symm _ k.i).symm.trans k.e⟩
lemma HI.f2 {F : Cf (n+1) → ℝ} {a} (h : HI F a) : HI (fun z => ∫ X, F (ins i z X)) a :=
  have k := (hip i).1 h
  ⟨k.i.integral_prod_left, (integral_prod _ k.i).symm.trans k.e⟩
lemma HI.ten {f : Space → ℝ} {t : Cf n → ℝ} {a b} (h : HI f a) (k : HI t b) : HI (fun x => f (x i)*t (rem i x)) (a*b) := by
  rw [hip i]; simp only [ins1, ins3]
  exact ⟨h.i.mul_prod k.i, (integral_prod_mul f t).trans (by rw [h.e, k.e])⟩
lemma shear {c : Cf n → Space} (hc : Continuous c) : MeasurePreserving (fun x => (rem i x, x i-c (rem i x))) volume (volume.prod volume) :=
  (((MeasurePreserving.id (volume : Measure (Cf n))).skew_product (g := fun X z => z-c X) (by fun_prop) (.of_forall fun X => (measurePreserving_sub_right volume (c X)).map_eq)).comp
    Measure.measurePreserving_swap).comp (volume_preserving_piFinSuccAbove (fun _ => Space) i)
lemma locs {c : Cf n → Space} (hc : Continuous c) {l : Space → ℝ} (h : LocallyIntegrable l) : LocallyIntegrable fun x => l (x i-c (rem i x)) := by
  rw [locallyIntegrable_iff]; intro K hK
  --> K : Set (Cf (n + 1));  hK : IsCompact K  ⊢ IntegrableOn (fun x => l (x i - c (rem i x))) K volume
  have r : Continuous (rem i) := (remL i).continuous
  have a := (locallyIntegrable_const (μ := volume) (1:ℝ)).integrableOn_isCompact (hK.image r)
  --> a : IntegrableOn (fun x => 1) (rem i '' K) volume
  have b := Integrable.mul_prod a (h.integrableOn_isCompact (hK.image (f := fun x => x i-c (rem i x)) (by fun_prop)))
  --> b : Integrable (fun z => 1 * l z.2) ((volume.restrict (rem i '' K)).prod (volume.restrict ((fun x => x i - c (rem i x)) '' K)))
  rw [Measure.prod_restrict] at b
  --> b : Integrable (fun z => 1 * l z.2) ((volume.prod volume).restrict ((rem i '' K) ×ˢ ((fun x => x i - c (rem i x)) '' K)))
  simp only [one_mul] at b
  --> b : Integrable (fun z => l z.2) …
  exact IntegrableOn.mono_set (((shear i hc).restrict_preimage ((hK.image r).prod (hK.image (by fun_prop))).measurableSet).integrable_comp_of_integrable b) fun x hx => ⟨⟨x,hx,rfl⟩,⟨x,hx,rfl⟩⟩
lemma loce (j : Fin n) {l : Space → ℝ} (h : LocallyIntegrable l) : LocallyIntegrable fun x : Cf n => l (x j) := by
  cases n with
  | zero => exact j.elim0
  | succ n => simpa using locs j (continuous_const (y := 0)) h
lemma locw (j k : Fin n) : LocallyIntegrable fun x : Cf n => ‖x j-x k‖⁻¹ := by
  cases n with
  | zero => exact j.elim0
  | succ n =>
    rcases Fin.eq_self_or_eq_succAbove j k with rfl|⟨k, rfl⟩
    · simp [locallyIntegrable_const]
    · simpa [rem] using locs j (continuous_apply k) (loc1 0)
lemma aene : ∀ᵐ x : Cf (n+1), ∀ i j, j ≠ i → x i ≠ x j := by
  simp only [ae_all_iff]; intro i j h
  obtain ⟨k, rfl⟩ := Fin.exists_succAbove_eq h
  simpa [rem, sub_eq_zero] using (shear i (continuous_apply k)).quasiMeasurePreserving.ae (Measure.quasiMeasurePreserving_snd.ae (Measure.ae_ne volume (0:Space)))
def Pot (x : Cf n) := (∑ i, ∑ j, ‖x i-x j‖⁻¹)/2-∑ i, VV (x i)
def bb (e : ℝ) (u v : Cf n → ℝ) (x : Cf n) := (∑ j, ∑ k, DD u j k x*DD v j k x)/2+(Pot x-e)*(u x*v x)
def kk {m} (σ : Fin m → Fin n) (e : ℝ) (u v : Cf n → ℝ) (x : Cf n) := (∑ j, ∑ k, DD u (σ j) k x*DD v (σ j) k x)/2+(Pot (fun j => x (σ j))-e)*(u x*v x)
def BB (e : ℝ) (u v : Cf n → ℝ) := ∫ x, bb e u v x
lemma kki {m} (σ : Fin m → Fin n) (e) {u v} (a : Sm u) (b : Ts v) : Integrable (kk σ e u v) := by
  have c := b.cc.ml a.continuous
  --> c : Cc fun x => u x * v x
  refine Integrable.fun_add (.div_const (integrable_finset_sum _ fun j _ => integrable_finset_sum _ fun k _ => ((b.d _).ml (a.cd _)).i) _) ?_
  --> ⊢ Integrable (fun i => ((Pot fun j => i (σ j)) - e) * (u i * v i)) volume
  simp only [Pot, sub_mul, div_mul_eq_mul_div, Finset.sum_mul]
  --> ⊢ Integrable (fun i => (∑ x, ∑ i_1, ‖i (σ x) - i (σ i_1)‖⁻¹ * (u i * v i)) / 2 - ∑ i_1, VV (i (σ i_1)) * (u i * v i) - e * (u i * v i)) volume
  exact (((integrable_finset_sum _ fun j _ => integrable_finset_sum _ fun k _ => c.li (locw _ _)).div_const _).sub (integrable_finset_sum _ fun k _ => c.li (loce _ VVp.2.1))).sub (c.i.const_mul _)
lemma bbi (e) {u v : Cf n → ℝ} (a : Ts u) (b : Ts v) : HI (bb e u v) (BB e u v) := hi (kki id e a.s b)
lemma kke (e) {u v} (a : Sm u) (b : Sm v) (z X) : kk i.succAbove e u v (ins i z X) = bb e (fun X => u (ins i z X)) (fun X => v (ins i z X)) X := by
  simp [kk, bb, a.d2, b.d2]
def b1 (u v : Cf n → ℝ) (j : Fin n) (x : Cf n) := (∑ k, DD u j k x*DD v j k x)/2-VV (x j)*(u x*v x)
lemma b1i {u v : Cf n → ℝ} (a : Ts u) (b : Ts v) (j) : Integrable (b1 u v j) :=
  ((integrable_finset_sum _ fun k _ => ((b.d _).ml (a.s.cd _)).i).div_const _).sub ((b.cc.ml a.cc.c).li (loce _ VVp.2.1))
lemma bsplit (e u v x) : bb e u v x = b1 u v i x+∑ j, ‖x i-x j‖⁻¹*(u x*v x)+kk i.succAbove e u v x := by
  simp only [bb, kk, b1, Pot, Fin.sum_univ_succAbove (n := n) _ i, Finset.sum_add_distrib, ← Finset.sum_mul, norm_sub_rev (x (i.succAbove _)) (x i), sub_self, norm_zero]; ring
lemma Bsym (e) (u v : Cf n → ℝ) : BB e u v = BB e v u := by simp only [BB, bb, mul_comm]
lemma Bsum (e) {ι} [Fintype ι] {u : ι → Cf n → ℝ} {v} (a : ∀ i, Ts (u i)) (b : Ts v) : BB e (fun x => ∑ i, u i x) v = ∑ i, BB e (u i) v := by
  refine ((HI.sum fun i => bbi e (a i) b).cg fun x => ?_).e
  --> x : Cf n  ⊢ ∑ i, bb e (u i) v x = bb e (fun x => ∑ i, u i x) v x
  simp only [bb, DD, (HasFDerivAt.fun_sum fun i _ => (a i).s.df x).fderiv, ContinuousLinearMap.sum_apply, Finset.sum_add_distrib, Finset.sum_mul, ← Finset.sum_div, Finset.mul_sum]
  --> ⊢ (∑ i, ∑ j, ∑ k, (fderiv ℝ (u i) x) (Pi.single j (ee k)) * (fderiv ℝ v x) (Pi.single j (ee k))) / 2 + ∑ x_1, (Pot x - e) * (u x_1 x * v x) = (∑ x_1, ∑ k, ∑ i, (fderiv ℝ (u i) x) (Pi.single x_1 (ee k)) * (fderiv ℝ v x) (Pi.single x_1 (ee k))) / 2 + ∑ i, (Pot x - e) * (u i x * v x)
  congr 2; rw [Finset.sum_comm]; /-> ⊢ ∑ y, ∑ x_1, ∑ k, (fderiv ℝ (u x_1) x) (Pi.single y (ee k)) * (fderiv ℝ v x) (Pi.single y (ee k)) = ∑ x_1, … -/ exact Finset.sum_congr rfl fun _ _ => Finset.sum_comm
lemma Blin (e) {u t v : Cf n → ℝ} (a : Ts u) (c : Ts t) (b : Ts v) (p q : ℝ) : BB e (fun x => p*u x+q*t x) v = p*BB e u v+q*BB e t v := by
  refine ((((bbi e a b).m p).add ((bbi e c b).m q)).cg fun x => ?_).e
  --> x : Cf n  ⊢ p * bb e u v x + q * bb e t v x = bb e (fun x => p * u x + q * t x) v x
  simp only [bb, DD, (((a.s.df x).const_mul p).fun_add ((c.s.df x).const_mul q)).fderiv, ContinuousLinearMap.add_apply, ContinuousLinearMap.smul_apply, smul_eq_mul, add_mul, Finset.sum_add_distrib, mul_assoc, ← Finset.mul_sum]; ring
lemma Ts.cm {u : Cf n → ℝ} (a : Ts u) (p : ℝ) : Ts fun x => p*u x := a.ml contDiff_const
lemma Bsc (e) {u v : Cf n → ℝ} (a : Ts u) (b : Ts v) (p q : ℝ) : BB e (fun x => p*u x) (fun x => q*v x) = p*q*BB e u v := by
  have h := Blin e a a (b.cm q) p 0
  --> h : (BB e (fun x => p * u x + 0 * u x) fun x => q * v x) = (p * BB e u fun x => q * v x) + 0 * BB e u fun x => q * v x
  have k := Blin e b b a q 0
  --> k : BB e (fun x => q * v x + 0 * v x) u = q * BB e v u + 0 * BB e v u
  simp only [zero_mul, add_zero] at h k
  --> h : (BB e (fun x => p * u x) fun x => q * v x) = p * BB e u fun x => q * v x
  --> k : BB e (fun x => q * v x) u = q * BB e v u
  rw [h, Bsym, k, Bsym, mul_assoc]
lemma Bq (e) {u v : Cf n → ℝ} (a : Ts u) (b : Ts v) (p q : ℝ) : BB e (fun x => p*u x+q*v x) (fun x => p*u x+q*v x) = BB e u u*p^2+2*BB e v u*p*q+BB e v v*q^2 := by
  rw [Blin e a b ((a.cm p).add (b.cm q)), Bsym e u, Bsym e v, Blin e a b a, Blin e a b b, Bsym e u v]; /-> ⊢ p * (p * BB e u u + q * BB e v u) + q * (p * BB e v u + q * BB e v v) = … -/ ring
def PA (s : Fin n → Prop) (u : Cf n → ℝ) := ∀ i j, i ≠ j → (s i ↔ s j) → ∀ x, u (x ∘ Equiv.swap i j) = -u x
def Low (s : Fin n → Prop) (e : ℝ) := ∀ u, Ts u → PA s u → 0 ≤ BB e u u
lemma Low.q {s e} (h : Low s e) {u v : Cf n → ℝ} (a : Ts u) (b : Ts v) (c : PA s u) (d : PA s v) (p q : ℝ) : 0 ≤ BB e u u*p^2+2*BB e v u*p*q+BB e v v*q^2 := by
  rw [← Bq e a b]; refine h _ ((a.cm p).add (b.cm q)) fun i j k l x => ?_
  --> i j : Fin n;  k : i ≠ j;  l : s i ↔ s j;  x : Fin n → Space
  --> ⊢ p * u (x ∘ ⇑(Equiv.swap i j)) + q * v (x ∘ ⇑(Equiv.swap i j)) = -(p * u x + q * v x)
  simp only [c i j k l, d i j k l]; /-> ⊢ p * -u x + q * -v x = -(p * u x + q * v x) -/ ring
def pL (σ : Equiv.Perm (Fin n)) : Cf n ≃L[ℝ] Cf n := (LinearEquiv.funCongrLeft ℝ Space σ).toContinuousLinearEquiv
lemma Ts.pm {u : Cf n → ℝ} (a : Ts u) (σ : Equiv.Perm (Fin n)) : Ts fun x => u (x ∘ σ) := ⟨a.s.comp (pL σ).contDiff, a.k.comp_homeomorph (pL σ).toHomeomorph⟩
lemma Bpm (e) {u : Cf n → ℝ} (a : Ts u) (σ : Equiv.Perm (Fin n)) : BB e (fun x => u (x ∘ σ)) (fun x => u (x ∘ σ)) = BB e u u := by
  refine Eq.trans ?_ ((volume_measurePreserving_piCongrLeft (fun _ => Space) σ).symm.integral_comp' (bb e u u))
  --> ⊢ … = ∫ (x : Fin n → Space), bb e u u ((MeasurableEquiv.piCongrLeft (fun x => Space) σ).symm x)
  unfold BB; congr 1; funext x
  --> x : Cf n  ⊢ bb e (fun x => u (x ∘ ⇑σ)) (fun x => u (x ∘ ⇑σ)) x = …
  change _ = bb e u u (x ∘ σ)
  --> ⊢ bb e (fun x => u (x ∘ ⇑σ)) (fun x => u (x ∘ ⇑σ)) x = bb e u u (x ∘ ⇑σ)
  have d (j k) : DD (fun x => u (x ∘ σ)) (σ j) k x = DD u j k (x ∘ σ) := by
    have : HasFDerivAt (fun x => u (x ∘ σ)) _ x := (a.s.df _).comp x (pL σ).hasFDerivAt
    --> this : HasFDerivAt (fun x => u (x ∘ ⇑σ)) (fderiv ℝ u (x ∘ ⇑σ) ∘SL ↑(pL σ)) x
    rw [DD, this.fderiv]; change fderiv ℝ u (x ∘ σ) ((Pi.single (σ j) (ee k) : Cf n) ∘ σ) = fderiv ℝ u _ _
    --> ⊢ (fderiv ℝ u (x ∘ ⇑σ)) (Pi.single (σ j) (ee k) ∘ ⇑σ) = (fderiv ℝ u (x ∘ ⇑σ)) (Pi.single j (ee k))
    congr 1; funext l; /-> l : Fin n  ⊢ (Pi.single (σ j) (ee k) ∘ ⇑σ) l = Pi.single j (ee k) l -/ simp [Pi.single_apply]
  have p : Pot (x ∘ σ) = Pot x := by
    unfold Pot; congr 1
    --> ⊢ (∑ i, ∑ j, ‖(x ∘ ⇑σ) i - (x ∘ ⇑σ) j‖⁻¹) / 2 = (∑ i, ∑ j, ‖x i - x j‖⁻¹) / 2
    · congr 1; /-> ⊢ ∑ i, ∑ j, ‖(x ∘ ⇑σ) i - (x ∘ ⇑σ) j‖⁻¹ = ∑ i, ∑ j, ‖x i - x j‖⁻¹ -/ exact Fintype.sum_equiv σ _ _ fun _ => Fintype.sum_equiv σ _ _ fun _ => rfl
    --> ⊢ ∑ i, VV ((x ∘ ⇑σ) i) = ∑ i, VV (x i)
    · exact Fintype.sum_equiv σ _ _ fun _ => rfl
  rw [bb, ← Equiv.sum_comp σ]; /-> ⊢ (∑ i, ∑ k, DD (fun x => u (x ∘ ⇑σ)) (σ i) k x * DD (fun x => u (x ∘ ⇑σ)) (σ i) k x) / 2 + (Pot x - e) * (u (x ∘ ⇑σ) * u (x ∘ ⇑σ)) = bb e u u (x ∘ ⇑σ) -/ simp only [d, p, bb]
lemma bump (R ε : ℝ) (h : 0 < ε) : ∃ b, Ts b ∧ 0 < ∫ z, b z^2 ∧ ∫ z, gs b z ≤ ε*∫ z, b z^2 ∧ ∀ z, ‖z‖ < R → b z = 0 := by
  let b : ContDiffBump ((3:ℝ) • ee 0) := ⟨1, 2, one_pos, one_lt_two⟩
  have t : Ts b := ⟨b.contDiff, b.hasCompactSupport⟩
  have p : 0 < ∫ z, b z^2 := t.cc.sq.c.integral_pos_of_hasCompactSupport_nonneg_nonzero t.cc.sq.k (fun _ => sq_nonneg _) (x := (3:ℝ) • ee 0) (by rw [b.one_of_mem_closedBall (by simp [b])]; /-> ⊢ 1 ^ 2 ≠ 0 -/ simp)
  have e1 : ∀ᶠ c : ℝ in 𝓝 0, c^2*(∫ z, gs b z) < ε*∫ z, b z^2 := ContinuousAt.eventually_lt (by fun_prop) continuousAt_const (by simpa using mul_pos h p)
  have e2 : ∀ᶠ c : ℝ in 𝓝 0, c*R < 1 := ContinuousAt.eventually_lt (by fun_prop) continuousAt_const (by simp)
  obtain ⟨c, c0, c1, c2⟩ := (e1.and e2).exists_gt
  --> c : ℝ;  c0 : 0 < c;  c1 : c ^ 2 * ∫ (z : Space), gs (↑b) z < ε * ∫ (z : Space), ↑b z ^ 2
  --> c2 : c * R < 1
  have g (z) : gs (fun z => b (c • z)) z = c^2*gs b (c • z) := by simp [gs, fderiv_comp_smul, mul_pow, Finset.mul_sum]
  refine ⟨fun z => b (c • z), ⟨t.s.comp (by fun_prop), t.k.comp_smul c0.ne'⟩, ?_⟩
  --> ⊢ 0 < ∫ (z : Space), (fun z => ↑b (c • z)) z ^ 2 ∧ ∫ (z : Space), gs (fun z => ↑b (c • z)) z ≤ ε * ∫ (z : Space), (fun z => ↑b (c • z)) z ^ 2 ∧ ∀ (z : Space), ‖z‖ < R → (fun z => ↑b (c • z)) z = 0
  simp only [g, integral_const_mul]
  --> ⊢ 0 < ∫ (z : Space), ↑b (c • z) ^ 2 ∧ c ^ 2 * ∫ (a : Space), gs (↑b) (c • a) ≤ ε * ∫ (z : Space), ↑b (c • z) ^ 2 ∧ ∀ (z : Space), ‖z‖ < R → ↑b (c • z) = 0
  rw [Measure.integral_comp_smul volume (fun z => b z^2), Measure.integral_comp_smul volume (gs b)]
  --> ⊢ 0 < |(c ^ Module.finrank ℝ Space)⁻¹| • ∫ (x : Space), ↑b x ^ 2 ∧ c ^ 2 * |(c ^ Module.finrank ℝ Space)⁻¹| • ∫ (x : Space), gs (↑b) x ≤ ε * |(c ^ Module.finrank ℝ Space)⁻¹| • ∫ (x : Space), ↑b x ^ 2 ∧ …
  have q : 0 < |(c^Module.finrank ℝ Space)⁻¹| := by positivity
  refine ⟨mul_pos q p, by simp only [smul_eq_mul]; linarith [mul_lt_mul_of_pos_left c1 q], fun z hz => b.zero_of_le_dist ?_⟩
  --> z : Space;  hz : ‖z‖ < R  ⊢ b.rOut ≤ dist (c • z) (3 • ee 0)
  have := norm_sub_norm_le ((3:ℝ) • ee 0) (c • z)
  --> this : ‖3 • ee 0‖ - ‖c • z‖ ≤ ‖3 • ee 0 - c • z‖
  rw [norm_smul, norm_smul, norm_of_nonneg c0.le, show ‖ee 0‖ = 1 by simp [ee], norm_ofNat] at this
  --> this : 3 * 1 - c * ‖z‖ ≤ ‖3 • ee 0 - c • z‖
  rw [dist_eq_norm']; change 2 ≤ _; /-> ⊢ 2 ≤ ‖3 • ee 0 - c • z‖ -/ nlinarith
lemma remsw (x : Cf (n+1)) (a b) : rem i (x ∘ Equiv.swap (i.succAbove a) (i.succAbove b)) = rem i x ∘ Equiv.swap a b := by
  funext j; /-> j : Fin n  ⊢ rem i (x ∘ ⇑(Equiv.swap (i.succAbove a) (i.succAbove b))) j = (rem i x ∘ ⇑(Equiv.swap a b)) j -/ simp [rem, Fin.succAbove_right_injective.swap_apply]
lemma Low.sep {s : Fin (n+1) → Prop} {e} (h : Low s e) {F} (t : Ts F) (R : ℝ) (z1 : ∀ x : Cf (n+1), ‖x i‖ < R+1 → F x = 0)
    (z2 : ∀ (x : Cf (n+1)) j, j ≠ i → R < ‖x j‖ → F x = 0)
    (p : ∀ a b, a ≠ i → b ≠ i → a ≠ b → (s a ↔ s b) → ∀ x, F (x ∘ Equiv.swap a b) = -F x) : 0 ≤ BB e F F := by
  classical
  let c (j) : ℝ := if j = i then 1 else if (s j ↔ s i) then -1 else 0
  have T (j) := (t.pm (Equiv.swap i j)).cm (c j)
  --> T : ∀ (j : Fin (n + 1)), Ts fun x => c j * F (x ∘ ⇑(Equiv.swap i j))
  have H := h _ (Ts.sum Finset.univ T) (by
    --> ⊢ PA s fun x => ∑ i_1, c i_1 * F (x ∘ ⇑(Equiv.swap i i_1))
    intro a b ab sab x
    --> a b : Fin (n + 1);  ab : a ≠ b;  sab : s a ↔ s b;  x : Fin (n + 1) → Space
    --> ⊢ (fun x => …) (x ∘ ⇑(Equiv.swap a b)) = -(fun x => ∑ i_1, c i_1 * F (x ∘ ⇑(Equiv.swap i i_1))) x
    wlog bi : b ≠ i generalizing a b
    --> this : ∀ (a b : Fin (n + 1)), a ≠ b → (s a ↔ s b) → b ≠ i → (fun x => ∑ i_1, c i_1 * F (x ∘ ⇑(Equiv.swap i i_1))) (x ∘ ⇑(Equiv.swap a b)) = -(fun x => ∑ i_1, c i_1 * F (x ∘ ⇑(Equiv.swap i i_1))) x
    --> bi : ¬b ≠ i
    · rw [Equiv.swap_comm]; /-> ⊢ … (x ∘ ⇑(Equiv.swap b a)) = … -/ exact this b a ab.symm sab.symm (by grind)
    --> bi : b ≠ i
    beta_reduce
    --> ⊢ ∑ i_1, c i_1 * F ((x ∘ ⇑(Equiv.swap a b)) ∘ ⇑(Equiv.swap i i_1)) = -∑ i_1, c i_1 * F (x ∘ ⇑(Equiv.swap i i_1))
    rw [← Equiv.sum_comp (Equiv.swap a b), ← Finset.sum_neg_distrib]
    --> ⊢ ∑ i_1, c ((Equiv.swap a b) i_1) * F ((x ∘ ⇑(Equiv.swap a b)) ∘ ⇑(Equiv.swap i ((Equiv.swap a b) i_1))) = ∑ x_1, -(c x_1 * F (x ∘ ⇑(Equiv.swap i x_1)))
    refine Finset.sum_congr rfl fun j _ => ?_
    --> j : Fin (n + 1);  x✝ : j ∈ Finset.univ
    --> ⊢ c ((Equiv.swap a b) j) * F ((x ∘ ⇑(Equiv.swap a b)) ∘ ⇑(Equiv.swap i ((Equiv.swap a b) j))) = -(c j * F (x ∘ ⇑(Equiv.swap i j)))
    by_cases ai : a = i
    --> ai : a = i
    · subst ai
      --> z1 : ∀ (x : Cf (n + 1)), ‖x a‖ < R + 1 → F x = 0
      --> z2 : ∀ (x : Cf (n + 1)) (j : Fin (n + 1)), j ≠ a → R < ‖x j‖ → F x = 0
      --> p : ∀ (a_1 b : Fin (n + 1)), a_1 ≠ a → b ≠ a → a_1 ≠ b → (s a_1 ↔ s b) → ∀ (x : Fin (n + 1) → Space), F (x ∘ ⇑(Equiv.swap a_1 b)) = -F x
      --> T : ∀ (j : Fin (n + 1)), Ts fun x => c j * F (x ∘ ⇑(Equiv.swap a j));  bi : b ≠ a
      --> ⊢ c ((Equiv.swap a b) j) * F ((x ∘ ⇑(Equiv.swap a b)) ∘ ⇑(Equiv.swap a ((Equiv.swap a b) j))) = -(c j * F (x ∘ ⇑(Equiv.swap a j)))
      by_cases ja : j = a
      --> ja : j = a
      · subst ja; simp [c, bi, sab, Function.comp_def]
      --> ja : ¬j = a
      by_cases jb : j = b
      --> jb : j = b
      · subst jb; /-> ab : a ≠ j;  sab : s a ↔ s j;  bi : j ≠ a  ⊢ c ((Equiv.swap a j) j) * F ((x ∘ ⇑(Equiv.swap a j)) ∘ ⇑(Equiv.swap a ((Equiv.swap a j) j))) = -(c j * F (x ∘ ⇑(Equiv.swap a j))) -/ simp [c, bi, sab, Function.comp_def]
      --> jb : ¬j = b
      rw [Equiv.swap_apply_of_ne_of_ne ja jb]
      --> ⊢ c j * F ((x ∘ ⇑(Equiv.swap a b)) ∘ ⇑(Equiv.swap a j)) = -(c j * F (x ∘ ⇑(Equiv.swap a j)))
      by_cases sj : s j ↔ s a
      --> sj : s j ↔ s a
      · rw [← mul_neg, ← p j b ja bi jb (sj.trans sab)]; congr 2; funext k
        --> k : Fin (n + 1)
        --> ⊢ ((x ∘ ⇑(Equiv.swap a b)) ∘ ⇑(Equiv.swap a j)) k = ((x ∘ ⇑(Equiv.swap a j)) ∘ ⇑(Equiv.swap j b)) k
        simp only [Function.comp, Equiv.swap_apply_def]; congr 1; /-> ⊢ (if (if k = a then j else if k = j then a else k) = a then b else if (if k = a then j else if k = j then a else k) = b then a else if k = a then j else if k = j then a else k) = if (if k = j then b else if k = b then j else k) = a then j else if (if k = j then b else if k = b then j else k) = j then a else if k = j then b else if k = b then j else k -/ grind
      --> sj : ¬(s j ↔ s a)
      · simp [c, ja, sj]
    --> ai : ¬a = i
    · rw [← mul_neg, ← p a b ai bi ab sab]; congr 1
      --> ⊢ c ((Equiv.swap a b) j) = c j
      · simp only [c, Equiv.swap_apply_def]; /-> ⊢ (if (if j = a then b else if j = b then a else j) = i then 1 else if s (if j = a then b else if j = b then a else j) ↔ s i then -1 else 0) = if j = i then 1 else if s j ↔ s i then -1 else 0 -/ grind
      --> ⊢ … = F ((x ∘ ⇑(Equiv.swap i j)) ∘ ⇑(Equiv.swap a b))
      · congr 1; funext k; simp only [Function.comp]; congr 1
        --> k : Fin (n + 1)
        --> ⊢ (Equiv.swap a b) ((Equiv.swap i ((Equiv.swap a b) j)) k) = (Equiv.swap i j) ((Equiv.swap a b) k)
        rw [← (Equiv.swap a b).injective.swap_apply, Equiv.swap_apply_self, Equiv.swap_apply_of_ne_of_ne (Ne.symm ai) bi.symm])
  --> H : 0 ≤ BB e (fun x => ∑ i_1, c i_1 * F (x ∘ ⇑(Equiv.swap i i_1))) fun x => ∑ i_1, c i_1 * F (x ∘ ⇑(Equiv.swap i i_1))
  have O (j k) (jk : k ≠ j) : BB e (fun x => F (x ∘ Equiv.swap i k)) (fun x => F (x ∘ Equiv.swap i j)) = 0 := by
    refine integral_eq_zero_of_ae (.of_forall fun x => ?_)
    --> x : Cf (n + 1)
    --> ⊢ bb e (fun x => F (x ∘ ⇑(Equiv.swap i k))) (fun x => F (x ∘ ⇑(Equiv.swap i j))) x = 0 x
    have co : ContinuousAt (fun x : Cf (n+1) => ‖x j‖) x := (continuous_apply j).norm.continuousAt
    by_cases l : ‖x j‖ < R+1
    --> l : ‖x j‖ < R + 1
    · have : (fun x => F (x ∘ Equiv.swap i j)) =ᶠ[𝓝 x] fun _ => 0 := (co.eventually_lt continuousAt_const l).mono fun y hy => z1 _ (by simpa using hy)
      --> this : (fun x => F (x ∘ ⇑(Equiv.swap i j))) =ᶠ[𝓝 x] fun x => 0
      simp [bb, DD, this.fderiv_eq, this.eq_of_nhds]
    --> l : ¬‖x j‖ < R + 1
    · have : (fun x => F (x ∘ Equiv.swap i k)) =ᶠ[𝓝 x] fun _ => 0 := ((continuousAt_const (y := R)).eventually_lt co (by linarith)).mono fun y hy => z2 _ (Equiv.swap i k j) (by simp [Equiv.swap_apply_eq_iff, jk.symm]) (by simpa using hy)
      --> this : (fun x => F (x ∘ ⇑(Equiv.swap i k))) =ᶠ[𝓝 x] fun x => 0
      simp [bb, DD, this.fderiv_eq, this.eq_of_nhds]
  rw [Bsum e T (Ts.sum _ T), Finset.sum_congr rfl (g := fun j => c j*c j*BB e F F), ← Finset.sum_mul] at H
  --> H : 0 ≤ (∑ i, c i * c i) * BB e F F
  · exact nonneg_of_mul_nonneg_right H (Finset.sum_pos' (fun j _ => mul_self_nonneg _) ⟨i, by simp [c]⟩)
  --> H : 0 ≤ ∑ i_1, BB e (fun x => c i_1 * F (x ∘ ⇑(Equiv.swap i i_1))) fun x => ∑ i_2, c i_2 * F (x ∘ ⇑(Equiv.swap i i_2))
  --> ⊢ ∀ x ∈ Finset.univ, (BB e (fun x_1 => c x * F (x_1 ∘ ⇑(Equiv.swap i x))) fun x => ∑ i_1, c i_1 * F (x ∘ ⇑(Equiv.swap i i_1))) = c x * c x * BB e F F
  · intro j _
    --> j : Fin (n + 1);  a✝ : j ∈ Finset.univ
    --> ⊢ (BB e (fun x => c j * F (x ∘ ⇑(Equiv.swap i j))) …) = c j * c j * BB e F F
    rw [Bsym, Bsum e T (T j), Fintype.sum_eq_single j, Bsc e (t.pm _) (t.pm _), Bpm e t]
    --> ⊢ ∀ (x : Fin (n + 1)), x ≠ j → (BB e (fun x_1 => c x * F (x_1 ∘ ⇑(Equiv.swap i x))) fun x => c j * F (x ∘ ⇑(Equiv.swap i j))) = 0
    intro k jk; /-> k : Fin (n + 1);  jk : k ≠ j  ⊢ (BB e (fun x => c k * F (x ∘ ⇑(Equiv.swap i k))) fun x => c j * F (x ∘ ⇑(Equiv.swap i j))) = 0 -/ rw [Bsc e (t.pm _) (t.pm _), O j k jk, mul_zero]
lemma Low.step {s : Fin (n+1) → Prop} {e} (h : Low s e) : Low (fun j => s (i.succAbove j)) e := by
  intro u t p
  --> u : Cf n → ℝ;  t : Ts u;  p : PA (fun j => s (i.succAbove j)) u  ⊢ 0 ≤ BB e u u
  obtain ⟨R, _, z⟩ := t.cc.rad
  --> R : ℝ;  left✝ : R > 0;  z : ∀ (x : Cf n), R ≤ ‖x‖ → u x = 0
  have K (ε : ℝ) (e0 : 0 < ε) : 0 ≤ ε*((1/2+n)*∫ X, u X^2)+BB e u u := by
    obtain ⟨b, tb, b0, b2, bz⟩ := bump (R+1+ε⁻¹) ε e0
    --> b : Space → ℝ;  tb : Ts b;  b0 : 0 < ∫ (z : Space), b z ^ 2
    --> b2 : ∫ (z : Space), gs b z ≤ ε * ∫ (z : Space), b z ^ 2
    --> bz : ∀ (z : Space), ‖z‖ < R + 1 + ε⁻¹ → b z = 0
    have ei := inv_pos.2 e0
    --> ei : 0 < ε⁻¹
    have T := tb.ten i t
    --> T : Ts fun x => b (x i) * u (rem i x)
    have H := h.sep i T R (fun x k => by simp [bz (x i) (by linarith)]) (fun x j ji k => by
      --> x : Cf (n + 1);  j : Fin (n + 1);  ji : j ≠ i;  k : R < ‖x j‖  ⊢ b (x i) * u (rem i x) = 0
      obtain ⟨j, rfl⟩ := Fin.exists_succAbove_eq ji
      --> j : Fin n;  ji : i.succAbove j ≠ i;  k : R < ‖x (i.succAbove j)‖
      simp [z (rem i x) (k.le.trans (norm_le_pi_norm (rem i x) j))]) (fun a c ai ci ac sac x => by
      --> a c : Fin (n + 1);  ai : a ≠ i;  ci : c ≠ i;  ac : a ≠ c;  sac : s a ↔ s c;  x : Fin (n + 1) → Space
      --> ⊢ b ((x ∘ ⇑(Equiv.swap a c)) i) * u (rem i (x ∘ ⇑(Equiv.swap a c))) = -(b (x i) * u (rem i x))
      obtain ⟨a, rfl⟩ := Fin.exists_succAbove_eq ai
      --> a : Fin n;  ai : i.succAbove a ≠ i;  ac : i.succAbove a ≠ c;  sac : s (i.succAbove a) ↔ s c
      --> ⊢ b ((x ∘ ⇑(Equiv.swap (i.succAbove a) c)) i) * u (rem i (x ∘ ⇑(Equiv.swap (i.succAbove a) c))) = -(b (x i) * u (rem i x))
      obtain ⟨c, rfl⟩ := Fin.exists_succAbove_eq ci
      --> c : Fin n;  ci : i.succAbove c ≠ i;  ac : i.succAbove a ≠ i.succAbove c
      --> sac : s (i.succAbove a) ↔ s (i.succAbove c)
      --> ⊢ b ((x ∘ ⇑(Equiv.swap (i.succAbove a) (i.succAbove c))) i) * u (rem i (x ∘ ⇑(Equiv.swap (i.succAbove a) (i.succAbove c)))) = -(b (x i) * u (rem i x))
      simp [remsw, p a c (by simpa using ac) sac, Equiv.swap_apply_of_ne_of_ne ai.symm ci.symm])
    --> H : 0 ≤ BB e (fun x => b (x i) * u (rem i x)) fun x => b (x i) * u (rem i x)
    have L := (bbi e T T).le (((((hi (gsi tb)).m (1/2)).add ((hi tb.cc.sq.i).m (n*ε))).ten i (hi t.cc.sq.i)).add ((hi tb.cc.sq.i).ten i (bbi e t t))) (fun x => by
      --> x : Cf (n + 1)
      --> ⊢ bb e (fun x => b (x i) * u (rem i x)) (fun x => b (x i) * u (rem i x)) x ≤ (1 / 2 * gs b (x i) + ↑n * ε * b (x i) ^ 2) * u (rem i x) ^ 2 + b (x i) ^ 2 * bb e u u (rem i x)
      obtain ⟨y, X, rfl⟩ : ∃ y X, ins i y X = x := ⟨x i, rem i x, by apply cext i <;> simp [rem]⟩
      --> ⊢ bb e (fun x => b (x i) * u (rem i x)) (fun x => b (x i) * u (rem i x)) (ins i y X) ≤ (1 / 2 * gs b (ins i y X i) + ↑n * ε * b (ins i y X i) ^ 2) * u (rem i (ins i y X)) ^ 2 + b (ins i y X i) ^ 2 * bb e u u (rem i (ins i y X))
      rw [bsplit i, kke i e T.s T.s, Fin.sum_univ_succAbove _ i]
      simp only [b1, T.s.d1, ins1, ins2, ins3, sub_self, norm_zero, inv_zero]
      --> ⊢ (∑ x, (fderiv ℝ (fun z => b z * u X) y) (ee x) * (fderiv ℝ (fun z => b z * u X) y) (ee x)) / 2 - VV y * (b y * u X * (b y * u X)) + (0 * (b y * u X * (b y * u X)) + ∑ x, ‖y - X x‖⁻¹ * (b y * u X * (b y * u X))) + bb e (fun X => b y * u X) (fun X => b y * u X) X ≤ (1 / 2 * gs b y + ↑n * ε * b y ^ 2) * u X ^ 2 + b y ^ 2 * bb e u u X
      have a : bb e (fun X => b y*u X) (fun X => b y*u X) X = b y^2*bb e u u X := by
        simp only [bb, DD, ((t.s.df X).const_mul (b y)).fderiv, ContinuousLinearMap.smul_apply, smul_eq_mul, mul_mul_mul_comm (b y) (fderiv ℝ u _ _) (b y), ← Finset.mul_sum]; /-> ⊢ (b y * b y * ∑ i, ∑ i_1, (fderiv ℝ u X) (Pi.single i (ee i_1)) * (fderiv ℝ u X) (Pi.single i (ee i_1))) / 2 + (Pot X - e) * (b y * u X * (b y * u X)) = b y ^ 2 * ((∑ j, ∑ k, (fderiv ℝ u X) (Pi.single j (ee k)) * (fderiv ℝ u X) (Pi.single j (ee k))) / 2 + (Pot X - e) * (u X * u X)) -/ ring
      have c : ∑ j, ‖y-X j‖⁻¹*(b y*u X*(b y*u X)) ≤ ∑ j : Fin n, ε*(b y*u X*(b y*u X)) := Finset.sum_le_sum fun j _ => by
        --> j : Fin n;  x✝ : j ∈ Finset.univ
        --> ⊢ ‖y - X j‖⁻¹ * (b y * u X * (b y * u X)) ≤ ε * (b y * u X * (b y * u X))
        by_cases k : ‖y‖ < R+1+ε⁻¹
        --> k : ‖y‖ < R + 1 + ε⁻¹
        · simp [bz y k]
        --> k : ¬‖y‖ < R + 1 + ε⁻¹
        by_cases l : R ≤ ‖X‖
        --> l : R ≤ ‖X‖
        · simp [z X l]
        --> l : ¬R ≤ ‖X‖
        exact mul_le_mul_of_nonneg_right (inv_le_of_inv_le₀ e0 (by linarith [norm_sub_norm_le y (X j), norm_le_pi_norm X j])) (mul_self_nonneg _)
      simp only [Finset.sum_const, Finset.card_univ, Fintype.card_fin, nsmul_eq_mul] at c
      --> c : ∑ j, ‖y - X j‖⁻¹ * (b y * u X * (b y * u X)) ≤ ↑n * (ε * (b y * u X * (b y * u X)))
      simp only [a, ((tb.s.df y).mul_const (u X)).fderiv, gs, Fin.sum_univ_three, ContinuousLinearMap.smul_apply, smul_eq_mul]
      --> ⊢ (u X * (fderiv ℝ b y) (ee 0) * (u X * (fderiv ℝ b y) (ee 0)) + u X * (fderiv ℝ b y) (ee 1) * (u X * (fderiv ℝ b y) (ee 1)) + u X * (fderiv ℝ b y) (ee 2) * (u X * (fderiv ℝ b y) (ee 2))) / 2 - VV y * (b y * u X * (b y * u X)) + … + b y ^ 2 * bb e u u X ≤ (1 / 2 * ((fderiv ℝ b y) (ee 0) ^ 2 + (fderiv ℝ b y) (ee 1) ^ 2 + (fderiv ℝ b y) (ee 2) ^ 2) + ↑n * ε * b y ^ 2) * u X ^ 2 + b y ^ 2 * bb e u u X
      linarith [mul_nonneg (VVp.1 y) (sq_nonneg (b y*u X))])
    --> L : (BB e (fun x => b (x i) * u (rem i x)) fun x => b (x i) * u (rem i x)) ≤ (((1 / 2 * ∫ (x : Space), gs b x) + ↑n * ε * ∫ (x : Space), b x ^ 2) * ∫ (x : Cf n), u x ^ 2) + (∫ (x : Space), b x ^ 2) * BB e u u
    apply nonneg_of_mul_nonneg_right _ b0
    --> ⊢ 0 ≤ (∫ (z : Space), b z ^ 2) * (ε * ((1 / 2 + ↑n) * ∫ (X : Cf n), u X ^ 2) + BB e u u)
    have : 0 ≤ ∫ X, u X^2 := by positivity
    linarith [mul_le_mul_of_nonneg_right b2 this]
  have c : Continuous fun ε : ℝ => ε*((1/2+n)*∫ X, u X^2)+BB e u u := by fun_prop
  simpa using ge_of_tendsto (c.continuousWithinAt (s := Ioi 0) (x := 0)) (eventually_nhdsWithin_of_forall K)
end
lemma Low.neg {n} {s : Fin n → Prop} {e} (h : Low s e) : e ≤ 0 := by
  induction n with
  --> ih : ∀ {s : Fin n → Prop}, Low s e → e ≤ 0;  s : Fin (n + 1) → Prop
  | succ n ih => exact ih (h.step 0)
  | zero =>
    --> s : Fin 0 → Prop
    have := h (fun _ => 1) ⟨contDiff_const, .of_compactSpace _⟩ (fun i => i.elim0)
    --> this : 0 ≤ BB e (fun x => 1) fun x => 1
    simpa [BB, bb, Pot, Measure.real, volume_pi] using this
lemma Ts.dd {E : Type} [NormedAddCommGroup E] [NormedSpace ℝ E] {f : E → ℝ} (h : Ts f) (v : E) : Ts fun x => fderiv ℝ f x v :=
  ⟨(h.s.fderiv_right (by simp)).clm_apply contDiff_const, (h.d v).k⟩
section
variable {n : ℕ} (i : Fin (n+1)) {u : Cf (n+1) → ℝ} {w f g : Space → ℝ} {s : Fin (n+1) → Prop}
def TT (g : Space → ℝ) (u : Cf (n+1) → ℝ) (X : Cf n) := ∫ z, g z*u (ins i z X)
lemma Ts.T (h : Ts u) (b : BI g) : Ts (TT i g u) := by
  obtain ⟨R, _, r⟩ := h.cc.rad
  --> R : ℝ;  left✝ : R > 0;  r : ∀ (x : Cf (n + 1)), R ≤ ‖x‖ → u x = 0
  refine ⟨?_, hcs R fun X k => by simp [TT, fun z => r _ (k.trans (n2 i z X))]⟩
  --> ⊢ Sm (TT i g u)
  have := contDiffOn_convolution_right_with_param_comp (μ := volume) (n := ⊤) (ContinuousLinearMap.mul ℝ ℝ) (v := fun _ : Cf n => (0:Space)) (f := g)
    (g := fun X z => u (ins i (-z) X)) contDiffOn_const isOpen_univ (isCompact_closedBall 0 R)
    (fun X z _ k => r _ (le_trans (le_of_lt (by simpa using k)) (n1 ..))) b.i.locallyIntegrable
    (h.s.comp ((insL i).contDiff.comp (contDiff_snd.neg.prodMk contDiff_fst))).contDiffOn
  --> this : ContDiffOn ℝ (↑⊤) (fun x => convolution g (fun z => u (ins i (-z) x)) (ContinuousLinearMap.mul ℝ ℝ) volume 0) univ
  unfold TT
  --> ⊢ Sm fun X => ∫ (z : Space), g z * u (ins i z X)
  simpa [contDiffOn_univ, convolution_def] using this
lemma Thi (h : Ts u) (b : BI g) (X) : HI (fun z => g z*u (ins i z X)) (TT i g u X) := hi (b.mul measurable_id (h.s1 i X).cc.i)
lemma Td (h : Ts u) (b : BI g) (X v) : fderiv ℝ (TT i g u) X v = TT i g (fun x => fderiv ℝ u x (ins i 0 v)) X := by
  have d := h.dd (ins i 0 v)
  --> d : Ts fun x => (fderiv ℝ u x) (ins i 0 v)
  obtain ⟨C, c⟩ := d.k.exists_bound_of_continuous d.cc.c
  --> C : ℝ;  c : ∀ (x : Cf (n + 1)), ‖(fderiv ℝ u x) (ins i 0 v)‖ ≤ C
  have := (hasDerivAt_integral_of_dominated_loc_of_deriv_le (x₀ := (0:ℝ)) (F := fun t z => g z*u (ins i z (X+t • v)))
    (F' := fun t z => g z*fderiv ℝ u (ins i z (X+t • v)) (ins i 0 v)) (bound := fun z => ‖g z‖*C) univ_mem
    (.of_forall fun t => (Thi i h b _).i.1) (Thi i h b _).i (Thi i d b _).i.1 (.of_forall fun z t _ => by rw [norm_mul]; gcongr; exact c _) (b.i.norm.mul_const _)
    (.of_forall fun z t _ => (((h.s.h2 i z _).comp_hasDerivAt t (((hasDerivAt_id' t).smul_const v).const_add X)).const_mul (g z)).congr_deriv (by rw [one_smul]; rfl))).2
  --> this : HasDerivAt (fun n_1 => ∫ (a : Space), g a * u (ins i a (X + n_1 • v))) (∫ (a : Space), g a * (fderiv ℝ u (ins i a (X + 0 • v))) (ins i 0 v)) 0
  refine (HasDerivAt.unique (((h.T i b).s.df X).hasLineDerivAt v) this).trans ?_
  --> ⊢ ∫ (a : Space), g a * (fderiv ℝ u (ins i a (X + 0 • v))) (ins i 0 v) = …
  simp [TT]
lemma Tup (x) : TT i g u (rem i x) = ∫ z, g z*u (Function.update x i z) := by
  unfold TT; congr 1; funext z; congr 2; /-> z : Space  ⊢ ins i z (rem i x) = Function.update x i z -/ apply cext i <;> simp [rem]
lemma PA.T (p : PA s u) (g) : PA (fun j => s (i.succAbove j)) (TT i g u) ∧ ∀ z, PA (fun j => s (i.succAbove j)) fun X => u (ins i z X) := by
  have H (z) : PA (fun j => s (i.succAbove j)) fun X => u (ins i z X) := fun a b ab k X => by
    --> z : Space;  a b : Fin n;  ab : a ≠ b
    --> k : (fun j => s (i.succAbove j)) a ↔ (fun j => s (i.succAbove j)) b;  X : Fin n → Space
    --> ⊢ (fun X => u (ins i z X)) (X ∘ ⇑(Equiv.swap a b)) = -(fun X => u (ins i z X)) X
    beta_reduce; rw [← p _ _ (by simpa using ab) k]; congr 1
    --> ⊢ ins i z (X ∘ ⇑(Equiv.swap a b)) = ins i z X ∘ ⇑(Equiv.swap (i.succAbove a) (i.succAbove b))
    apply cext i
    --> ⊢ ins i z (X ∘ ⇑(Equiv.swap a b)) i = (ins i z X ∘ ⇑(Equiv.swap (i.succAbove a) (i.succAbove b))) i
    · simp [Equiv.swap_apply_def]
    --> ⊢ ∀ (j : Fin n), ins i z (X ∘ ⇑(Equiv.swap a b)) (i.succAbove j) = (ins i z X ∘ …) (i.succAbove j)
    · simp [Fin.succAbove_right_injective.swap_apply]
  refine ⟨fun a b ab k X => ?_, H⟩
  --> a b : Fin n;  ab : a ≠ b;  k : (fun j => s (i.succAbove j)) a ↔ (fun j => s (i.succAbove j)) b
  --> X : Fin n → Space  ⊢ TT i g u (X ∘ ⇑(Equiv.swap a b)) = -TT i g u X
  have := fun z => H z a b ab k X
  --> this : ∀ (z : Space), (fun X => u (ins i z X)) (X ∘ ⇑(Equiv.swap a b)) = -(fun X => u (ins i z X)) X
  simp only at this
  --> this : ∀ (z : Space), u (ins i z (X ∘ ⇑(Equiv.swap a b))) = -u (ins i z X)
  simp [TT, this, integral_neg]
lemma bessel (h : Ts u) (b : BI g) (p : PA s u) (one : ∫ x, u x^2 = 1) {ι : Type} [Fintype ι] (σ : ι → Fin (n+1)) (inj : σ.Injective) (sp : ∀ a b, s (σ a) ↔ s (σ b)) :
    ∑ a, ∫ X, TT (σ a) g u X^2 ≤ ∫ z, g z^2 := by
  classical
  let F (i) (x : Cf (n+1)) := g (x i)*TT i g u (rem i x)
  have A (i) : HI (fun x => F i x^2) _ := ((hi b.sq).ten i (hi (h.T i b).cc.sq.i)).cg fun x => by simp only [F]; /-> i : Fin (n + 1);  x : Cf (n + 1)  ⊢ g (x i) ^ 2 * TT i g u (rem i x) ^ 2 = (g (x i) * TT i g u (rem i x)) ^ 2 -/ ring
  --> A : ∀ (i : Fin (n + 1)), HI (fun x => F i x ^ 2) ((∫ (x : Space), g x ^ 2) * ∫ (x : Cf n), TT i g u x ^ 2)
  have L (i) : MemLp (F i) 2 := (memLp_two_iff_integrable_sq ((b.m.comp (measurable_pi_apply i)).mul ((h.T i b).s.rm i).continuous.measurable).aestronglyMeasurable).2 (A i).i
  have B (i) : HI (fun x => F i x*u x) (∫ X, TT i g u X^2) := by
    have I : Integrable fun x => F i x*u x := (L i).integrable_mul (h.cc.c.memLp_of_hasCompactSupport (p := 2) h.k)
    refine ⟨I, (((hi I).f1 i).cg fun X => ?_).e.symm⟩
    --> X : Cf n  ⊢ ∫ (z : Space), F i (ins i z X) * u (ins i z X) = TT i g u X ^ 2
    rw [sq]; /-> ⊢ ∫ (z : Space), F i (ins i z X) * u (ins i z X) = TT i g u X * TT i g u X -/ exact (((Thi i h b X).m _).cg fun z => by simp [F]; ring).e
  have C (a c) : HI (fun x => F (σ a) x*F (σ c) x) (if a = c then (∫ z, g z^2)*∫ X, TT (σ a) g u X^2 else 0) := by
    split_ifs with k
    --> k : a = c
    --> ⊢ HI (fun x => F (σ a) x * F (σ c) x) ((∫ (z : Space), g z ^ 2) * ∫ (X : Cf n), TT (σ a) g u X ^ 2)
    · subst k; /-> ⊢ HI (fun x => F (σ a) x * F (σ a) x) ((∫ (z : Space), g z ^ 2) * ∫ (X : Cf n), TT (σ a) g u X ^ 2) -/ simpa only [sq] using A (σ a)
    --> k : ¬a = c  ⊢ HI (fun x => F (σ a) x * F (σ c) x) 0
    have ne := inj.ne k
    --> ne : σ a ≠ σ c
    have sp := sp a c
    --> sp : s (σ a) ↔ s (σ c)
    generalize σ a = i at *; generalize σ c = j at *
    --> i j : Fin (n + 1);  ne : i ≠ j;  sp : s i ↔ s j  ⊢ HI (fun x => F i x * F j x) 0
    have I : Integrable fun x => F i x*F j x := (L i).integrable_mul (L j)
    refine ⟨I, (((hi I).f1 i).cg (g := fun _ => 0) fun X => ?_).e.symm.trans (by simp)⟩
    --> X : Cf n  ⊢ ∫ (z : Space), F i (ins i z X) * F j (ins i z X) = 0
    have e (z) : ins i z X = Function.update (ins i 0 X) i z := by apply cext i <;> simp
    generalize ins i 0 X = x at e
    --> x : Cf (n + 1);  e : ∀ (z : Space), ins i z X = Function.update x i z
    let K (z y : Space) := g z*g y*u (Function.update (Function.update x i z) j y)
    obtain ⟨C, c⟩ := h.k.exists_bound_of_continuous h.cc.c
    --> k : ¬a = c✝;  C : ℝ;  c : ∀ (x : Cf (n + 1)), ‖u x‖ ≤ C
    have sw := integral_integral_swap (f := K) ((b.i.mul_prod b.i).mul_bdd (h.cc.c.comp (f := fun q : Space × Space => Function.update (Function.update x i q.1) j q.2) (by fun_prop)).aestronglyMeasurable (.of_forall fun _ => c _))
    --> sw : ∫ (x : Space), ∫ (y : Space), K x y ∂volume ∂volume = ∫ (y : Space), ∫ (x : Space), K x y ∂volume ∂volume
    have an : ∫ y, ∫ z, K z y = -∫ y, ∫ z, K y z := by
      simp only [← integral_neg]; congr 1; funext y; congr 1; funext z
      --> y z : Space  ⊢ K z y = -K y z
      simp only [K]; rw [← mul_neg, ← p i j ne sp, mul_comm (g z)]; congr 2; funext l
      --> l : Fin (n + 1)
      --> ⊢ Function.update (Function.update x i z) j y l = (Function.update (Function.update x i y) j z ∘ ⇑(Equiv.swap i j)) l
      simp only [Function.comp, Function.update_apply, Equiv.swap_apply_def]; clear * - ne; /-> ⊢ (if l = j then y else if l = i then z else x l) = if (if l = i then j else if l = j then i else l) = j then z else if (if l = i then j else if l = j then i else l) = i then y else x (if l = i then j else if l = j then i else l) -/ grind
    have z0 : ∫ z, TT i g u X*g (x j)*∫ y, K z y = 0 := by rw [integral_const_mul]; apply mul_eq_zero_of_right; /-> ⊢ ∫ (a : Space) (y : Space), K a y = 0 -/ linarith
    refine Eq.trans ?_ z0; congr 1; funext z
    --> z : Space  ⊢ F i (ins i z X) * F j (ins i z X) = TT i g u X * g (x j) * ∫ (y : Space), K z y
    simp only [F, ins1, ins3, Tup j]
    --> ⊢ g z * TT i g u X * (g (ins i z X j) * ∫ (z_1 : Space), g z_1 * u (Function.update (ins i z X) j z_1)) = …
    simp only [K, e, Function.update_of_ne ne.symm, mul_assoc, integral_const_mul]; /-> ⊢ g z * (TT i g u X * (g (x j) * ∫ (z_1 : Space), g z_1 * u (Function.update (Function.update x i z) j z_1))) = TT i g u X * (g (x j) * (g z * ∫ (a : Space), g a * u (Function.update (Function.update x i z) j a))) -/ ring
  have Q := cauchy (f := fun x => ∑ a, F (σ a) x) (g := u) ((HI.sum fun a => HI.sum (C a)).cg fun x => by rw [sq, Finset.sum_mul_sum])
    ((HI.sum fun a => B (σ a)).cg fun x => by rw [Finset.sum_mul]) ⟨h.cc.sq.i, one⟩
  --> Q : (∑ i, ∫ (X : Cf n), TT (σ i) g u X ^ 2) ^ 2 ≤ (∑ i, ∑ i_1, if i = i_1 then (∫ (z : Space), g z ^ 2) * ∫ (X : Cf n), TT (σ i) g u X ^ 2 else 0) * 1
  simp [← Finset.mul_sum] at Q
  --> Q : (∑ i, ∫ (X : Cf n), TT (σ i) g u X ^ 2) ^ 2 ≤ (∫ (z : Space), g z ^ 2) * ∑ i, ∫ (X : Cf n), TT (σ i) g u X ^ 2
  have : 0 ≤ ∫ z, g z^2 := by positivity
  nlinarith
lemma pauli (h : Ts u) (b : BI g) (p : PA s u) (one : ∫ x, u x^2 = 1) : ∑ i, ∫ X, TT i g u X^2 ≤ 2*∫ z, g z^2 := by
  classical
  rw [← Fintype.sum_subtype_add_sum_subtype s, two_mul]
  --> ⊢ (∑ i, ∫ (X : Cf n), TT (↑i) g u X ^ 2) + ∑ i, ∫ (X : Cf n), TT (↑i) g u X ^ 2 ≤ (∫ (z : Space), g z ^ 2) + ∫ (z : Space), g z ^ 2
  exact add_le_add (bessel h b p one _ Subtype.val_injective fun a b => by simp [a.2, b.2]) (bessel h b p one _ Subtype.val_injective fun a b => by simp [a.2, b.2])
def M1 (w f g φ : Space → ℝ) (z : Space) := w z*φ z+f z*∫ y, g y*φ y
def MM (w f g : Space → ℝ) (u : Cf (n+1) → ℝ) (x : Cf (n+1)) := w (x i)*u x+f (x i)*TT i g u (rem i x)
lemma Ts.M (h : Ts u) (a : Ts w) (c : Ts f) (b : BI g) : Ts (MM i w f g u) := (h.ml (a.s.ev i)).add (c.ten i (h.T i b))
lemma PA.M (p : PA s u) (w f g) : PA s fun x => ∑ i, MM i w f g u x := by
  intro a b ab k x
  --> a b : Fin (n + 1);  ab : a ≠ b;  k : s a ↔ s b;  x : Fin (n + 1) → Space
  --> ⊢ (fun x => ∑ i, MM i w f g u x) (x ∘ ⇑(Equiv.swap a b)) = -(fun x => ∑ i, MM i w f g u x) x
  beta_reduce; rw [← Finset.sum_neg_distrib]
  --> ⊢ ∑ i, MM i w f g u (x ∘ ⇑(Equiv.swap a b)) = ∑ x_1, -MM x_1 w f g u x
  refine Fintype.sum_equiv (Equiv.swap a b) _ _ fun i => ?_
  --> i : Fin (n + 1)  ⊢ MM i w f g u (x ∘ ⇑(Equiv.swap a b)) = -MM ((Equiv.swap a b) i) w f g u x
  have this (z) : Function.update (x ∘ Equiv.swap a b) i z = Function.update x (Equiv.swap a b i) z ∘ Equiv.swap a b := by simp [Function.update_comp_equiv]
  simp only [MM, Tup, this, p a b ab k, mul_neg, integral_neg, Function.comp_apply]; /-> ⊢ -(w (x ((Equiv.swap a b) i)) * u x) + -(f (x ((Equiv.swap a b) i)) * ∫ (a_1 : Space), g a_1 * u (Function.update x ((Equiv.swap a b) i) a_1)) = -(w (x ((Equiv.swap a b) i)) * u x + f (x ((Equiv.swap a b) i)) * ∫ (z : Space), g z * u (Function.update x ((Equiv.swap a b) i) z)) -/ ring
def Bd {ι : Type} (F : ι → Cf (n+1) → ℝ) := (∀ a, Ts (F a)) ∧ ∃ C, ∀ a, ∫ x, F a x^2 ≤ C
variable {ι : Type} {F G : ι → Cf (n+1) → ℝ}
lemma Bd.add (h : Bd F) (k : Bd G) : Bd fun a x => F a x+G a x := by
  obtain ⟨h, C, c⟩ := h; obtain ⟨k, D, d⟩ := k
  --> h : ∀ (a : ι), Ts (F a);  C : ℝ;  c : ∀ (a : ι), ∫ (x : Cf (n + 1)), F a x ^ 2 ≤ C
  --> k : ∀ (a : ι), Ts (G a);  D : ℝ;  d : ∀ (a : ι), ∫ (x : Cf (n + 1)), G a x ^ 2 ≤ D
  refine ⟨fun a => (h a).add (k a), 2*(C+D), fun a => ?_⟩
  --> a : ι  ⊢ ∫ (x : Cf (n + 1)), (fun a x => F a x + G a x) a x ^ 2 ≤ 2 * (C + D)
  linarith [c a, d a, (hi ((h a).add (k a)).cc.sq.i).le (((hi (h a).cc.sq.i).add (hi (k a).cc.sq.i)).m 2) fun x => by linarith [sq_nonneg (F a x-G a x)]]
lemma Bd.sum {κ} (s : Finset κ) {F : κ → ι → Cf (n+1) → ℝ} (h : ∀ i, Bd (F i)) : Bd fun a x => ∑ i ∈ s, F i a x := by
  classical
  induction s using Finset.induction with
  --> ⊢ Bd fun a x => ∑ i ∈ ∅, F i a x
  | empty => exact ⟨fun a => Ts.sum _ fun i => (h i).1 a, 0, by simp⟩
  --> F : κ → ι → Cf (n✝ + 1) → ℝ;  a : κ;  n : a ∉ s;  ih : Bd fun a x => ∑ i ∈ s, F i a x
  --> ⊢ Bd fun a_1 x => ∑ i ∈ insert a s, F i a_1 x
  | insert a s n ih => simpa [n] using (h a).add ih
lemma Bd.wm (h : Bd F) (t : Ts w) : Bd fun a x => w (x i)*F a x := by
  obtain ⟨h, C, c⟩ := h
  --> h : ∀ (a : ι), Ts (F a);  C : ℝ;  c : ∀ (a : ι), ∫ (x : Cf (n + 1)), F a x ^ 2 ≤ C
  obtain ⟨D, d⟩ := t.cc.sq.k.exists_bound_of_continuous t.cc.sq.c
  --> D : ℝ;  d : ∀ (x : Space), ‖w x ^ 2‖ ≤ D
  have T (a) := (h a).ml (t.s.ev i)
  --> T : ∀ (a : ι), Ts fun x => w (x i) * F a x
  refine ⟨T, D*C, fun a => ((hi (T a).cc.sq.i).le ((hi (h a).cc.sq.i).m D) fun x => ?_).trans (mul_le_mul_of_nonneg_left (c a) ((norm_nonneg _).trans (d 0)))⟩
  --> a : ι;  x : Cf (n + 1)  ⊢ (w (x i) * F a x) ^ 2 ≤ D * F a x ^ 2
  rw [mul_pow]; gcongr; /-> ⊢ w (x i) ^ 2 ≤ D -/ exact (le_abs_self _).trans (d _)
lemma Bd.T (h : Bd F) (t : Ts f) (b : BI g) : Bd fun a x => f (x i)*TT i g (F a) (rem i x) := by
  obtain ⟨h, C, c⟩ := h
  --> h : ∀ (a : ι), Ts (F a);  C : ℝ;  c : ∀ (a : ι), ∫ (x : Cf (n + 1)), F a x ^ 2 ≤ C
  refine ⟨fun a => t.ten i ((h a).T i b), (∫ z, f z^2)*((∫ z, g z^2)*C), fun a => ?_⟩
  --> a : ι
  --> ⊢ ∫ (x : Cf (n + 1)), (fun a x => f (x i) * TT i g (F a) (rem i x)) a x ^ 2 ≤ (∫ (z : Space), f z ^ 2) * ((∫ (z : Space), g z ^ 2) * C)
  have I := hi ((h a).T i b).cc.sq.i
  --> I : HI (fun x => TT i g (F a) x ^ 2) (∫ (x : Cf n), TT i g (F a) x ^ 2)
  simp only [mul_pow]; rw [((hi t.cc.sq.i).ten i I).e]
  --> ⊢ (∫ (x : Space), f x ^ 2) * ∫ (x : Cf n), TT i g (F a) x ^ 2 ≤ …
  refine mul_le_mul_of_nonneg_left ?_ (by positivity)
  --> ⊢ ∫ (x : Cf n), TT i g (F a) x ^ 2 ≤ (∫ (z : Space), g z ^ 2) * C
  exact (I.le (((hi (h a).cc.sq.i).f1 i).m (∫ z, g z^2)) fun X => cauchy (hi b.sq) (Thi i (h a) b X) (hi ((h a).s1 i X).cc.sq.i)).trans (mul_le_mul_of_nonneg_left (c a) (by positivity))
def KE (u : Cf (n+1) → ℝ) := ∑ k, ∫ x, DD u i k x^2
lemma KEi (h : Ts u) : HI (fun x => ∑ k, DD u i k x^2) (KE i u) := HI.sum fun k => hi (h.d _).sq.i
lemma KEf (h : Ts u) : HI (fun X => ∫ z, (136⁻¹*gs (fun z => u (ins i z X)) z+136*u (ins i z X)^2)) (136⁻¹*KE i u+136*∫ x, u x^2) := by
  simpa only [h.s.d1, gs] using (((KEi i h).m 136⁻¹).add ((hi h.cc.sq.i).m 136)).f1 i
lemma Bup (e) (h : Ts u) : BB e u u ≤ (1/2)*(∑ i, (KE i u+∑ j : Fin (n+1), (136⁻¹*KE i u+136*∫ x, u x^2)))+|e| *∫ x, u x^2 := by
  have W (i j) := hi (h.cc.sq.li (locw i j))
  --> W : ∀ (i j : Fin (n + 1)), HI (fun x => ‖x i - x j‖⁻¹ * u x ^ 2) (∫ (x : Cf (n + 1)), ‖x i - x j‖⁻¹ * u x ^ 2)
  refine ((bbi e h h).le (((HI.sum fun i => (KEi i h).add (HI.sum (W i))).m (1/2)).add ((hi h.cc.sq.i).m |e|)) fun x => ?_).trans ?_
  --> x : Cf (n + 1)
  --> ⊢ bb e u u x ≤ 1 / 2 * ∑ i, (∑ k, DD u i k x ^ 2 + ∑ i_1, ‖x i - x i_1‖⁻¹ * u x ^ 2) + |e| * u x ^ 2
  · simp only [bb, Pot, Finset.sum_add_distrib, ← Finset.sum_mul, ← sq]
    --> ⊢ (∑ x_1, ∑ x_2, DD u x_1 x_2 x ^ 2) / 2 + ((∑ i, ∑ j, ‖x i - x j‖⁻¹) / 2 - ∑ i, VV (x i) - e) * u x ^ 2 ≤ 1 / 2 * (∑ x_1, ∑ x_2, DD u x_1 x_2 x ^ 2 + (∑ i, ∑ i_1, ‖x i - x i_1‖⁻¹) * u x ^ 2) + |e| * u x ^ 2
    have : 0 ≤ ∑ i, VV (x i)+(|e|+e) := add_nonneg (Finset.sum_nonneg fun _ _ => VVp.1 _) (by linarith [neg_abs_le e])
    linarith [mul_nonneg this (sq_nonneg (u x))]
  --> ⊢ 1 / 2 * ∑ i, (KE i u + ∑ i_1, ∫ (x : Cf (n + 1)), ‖x i - x i_1‖⁻¹ * u x ^ 2) + |e| * ∫ (x : Cf (n + 1)), u x ^ 2 ≤ …
  · gcongr with i _ j _
    --> i : Fin (n + 1);  a✝¹ : i ∈ Finset.univ;  j : Fin (n + 1);  a✝ : j ∈ Finset.univ
    --> ⊢ ∫ (x : Cf (n + 1)), ‖x i - x j‖⁻¹ * u x ^ 2 ≤ 136⁻¹ * KE i u + 136 * ∫ (x : Cf (n + 1)), u x ^ 2
    rcases Fin.eq_self_or_eq_succAbove i j with rfl|⟨j, rfl⟩
    --> ⊢ ∫ (x : Cf (n + 1)), ‖x j - x j‖⁻¹ * u x ^ 2 ≤ 136⁻¹ * KE j u + 136 * ∫ (x : Cf (n + 1)), u x ^ 2
    · simp [KE]; /-> ⊢ 0 ≤ (136⁻¹ * ∑ k, ∫ (x : Cf (n + 1)), DD u j k x ^ 2) + 136 * ∫ (x : Cf (n + 1)), u x ^ 2 -/ positivity
    --> j : Fin n;  a✝ : i.succAbove j ∈ Finset.univ
    --> ⊢ ∫ (x : Cf (n + 1)), ‖x i - x (i.succAbove j)‖⁻¹ * u x ^ 2 ≤ 136⁻¹ * KE i u + 136 * ∫ (x : Cf (n + 1)), u x ^ 2
    · exact ((W _ _).f1 i).le (KEf i h) fun X => by simpa using coul1 (h.s1 i X) (X j)
lemma Blo (e) (h : Ts u) (one : ∫ x, u x^2 = 1) : (∑ i, KE i u)/4-4624*(n+1)-e ≤ BB e u u := by
  have W (i) := hi (h.cc.sq.li (loce i VVp.2.1))
  --> W : ∀ (i : Fin (n + 1)), HI (fun x => VV (x i) * u x ^ 2) (∫ (x : Cf (n + 1)), VV (x i) * u x ^ 2)
  have a := ((HI.sum fun i => KEi i h).m (1/2)).le (((bbi e h h).add (HI.sum W)).add ((hi h.cc.sq.i).m e)) fun x => by
    --> x : Cf (n + 1)
    --> ⊢ 1 / 2 * ∑ i, ∑ k, DD u i k x ^ 2 ≤ bb e u u x + ∑ i, VV (x i) * u x ^ 2 + e * u x ^ 2
    simp only [bb, Pot, ← Finset.sum_mul, ← sq]
    --> ⊢ 1 / 2 * ∑ i, ∑ k, DD u i k x ^ 2 ≤ (∑ i, ∑ k, DD u i k x ^ 2) / 2 + ((∑ i, ∑ j, ‖x i - x j‖⁻¹) / 2 - ∑ i, VV (x i) - e) * u x ^ 2 + (∑ i, VV (x i)) * u x ^ 2 + e * u x ^ 2
    have : 0 ≤ (∑ i, ∑ j, ‖x i-x j‖⁻¹)*u x^2 := by positivity
    linarith
  --> a : 1 / 2 * ∑ i, KE i u ≤ (BB e u u + ∑ i, ∫ (x : Cf (n + 1)), VV (x i) * u x ^ 2) + e * ∫ (x : Cf (n + 1)), u x ^ 2
  have b := Finset.sum_le_sum (s := .univ) fun i _ => ((W i).f1 i).le ((KEf i h).m 34) fun X => by simpa using VVp.2.2 _ (h.s1 i X)
  --> b : ∑ i, ∫ (x : Cf (n + 1)), VV (x i) * u x ^ 2 ≤ ∑ i, 34 * (136⁻¹ * KE i u + 136 * ∫ (x : Cf (n + 1)), u x ^ 2)
  simp [one, ← Finset.mul_sum, Finset.sum_add_distrib] at a b
  --> a : 2⁻¹ * ∑ i, KE i u ≤ (BB e u u + ∑ i, ∫ (x : Cf (n + 1)), VV (x i) * u x ^ 2) + e
  --> b : ∑ i, ∫ (x : Cf (n + 1)), VV (x i) * u x ^ 2 ≤ 34 * (136⁻¹ * ∑ i, KE i u + (↑n + 1) * 136)
  linarith
lemma Mbd (e) (h : Bd F) (d : ∀ j k, Bd fun a => DD (F a) j k) (tw : Ts w) (tf : Ts f) (b : BI g) :
    ∃ C, ∀ a, BB e (fun x => ∑ i, MM i w f g (F a) x) (fun x => ∑ i, MM i w f g (F a) x) ≤ C := by
  have A : Bd fun a x => ∑ i, MM i w f g (F a) x := Bd.sum _ fun i => (h.wm i tw).add (h.T i tf b)
  have B (j k) : Bd fun a => DD (fun x => ∑ i, MM i w f g (F a) x) j k := by
    let v : Cf (n+1) := Pi.single j (ee k)
    have E (i) : Bd fun a x => fderiv ℝ (F a) x (ins i 0 (rem i v)) := by
      by_cases ij : j = i
      --> ij : j = i
      · have : ins i 0 (rem i v) = 0 := by apply cext i <;> simp [rem, v, ij]
        simpa [this] using Bd.sum (∅ : Finset ℕ) fun _ => h
      --> ij : ¬j = i
      · have : ins i 0 (rem i v) = v := by apply cext i <;> simp [rem, v, ij]
        rw [this]; /-> ⊢ Bd fun a x => (fderiv ℝ (F a) x) v -/ exact d j k
    convert Bd.sum .univ fun i => (((d j k).wm i tw).add (h.wm i (tw.dd (v i)))).add (((E i).T i tf b).add (h.T i (tf.dd (v i)) b)) using 1
    --> ⊢ (fun a => …) = fun a x => ∑ i, (w (x i) * DD (F a) j k x + (fderiv ℝ w (x i)) (v i) * F a x + (f (x i) * TT i g (fun x => (fderiv ℝ (F a) x) (ins i 0 (rem i v))) (rem i x) + (fderiv ℝ f (x i)) (v i) * TT i g (F a) (rem i x)))
    funext a x
    --> a : ι;  x : Cf (n + 1)  ⊢ DD (fun x => ∑ i, MM i w f g (F a) x) j k x = …
    have this (i) : HasFDerivAt (MM i w f g (F a)) _ x := (((tw.s.df _).comp x (hasFDerivAt_apply i x)).fun_mul ((h.1 a).s.df x)).fun_add
      (((tf.s.df _).comp x (hasFDerivAt_apply i x)).fun_mul ((((h.1 a).T i b).s.df _).comp x (remL i).hasFDerivAt))
    --> this : ∀ (i : Fin (n + 1)), HasFDerivAt (MM i w f g (F a)) ((w ∘ fun f => f i) x • fderiv ℝ (F a) x + F a x • fderiv ℝ w (x i) ∘SL ContinuousLinearMap.proj i + ((f ∘ fun f => f i) x • fderiv ℝ (TT i g (F a)) (rem i x) ∘SL remL i + TT i g (F a) (rem i x) • fderiv ℝ f (x i) ∘SL ContinuousLinearMap.proj i)) x
    rw [DD, (HasFDerivAt.fun_sum fun i _ => this i).fderiv, ContinuousLinearMap.sum_apply]
    --> ⊢ ∑ i, ((w ∘ fun f => f i) x • fderiv ℝ (F a) x + F a x • fderiv ℝ w (x i) ∘SL ContinuousLinearMap.proj i + ((f ∘ fun f => f i) x • fderiv ℝ (TT i g (F a)) (rem i x) ∘SL remL i + TT i g (F a) (rem i x) • fderiv ℝ f (x i) ∘SL ContinuousLinearMap.proj i)) (Pi.single j (ee k)) = …
    refine Finset.sum_congr rfl fun i _ => ?_
    --> i : Fin (n + 1);  x✝ : i ∈ Finset.univ  ⊢ (long)
    simp [show ⇑(remL i) = rem i from rfl, Td i (h.1 a) b, DD, v]; ring
  obtain ⟨T, C, c⟩ := A
  --> T : ∀ (a : ι), Ts ((fun a x => ∑ i, MM i w f g (F a) x) a);  C : ℝ
  --> c : ∀ (a : ι), ∫ (x : Cf (n + 1)), (fun a x => ∑ i, MM i w f g (F a) x) a x ^ 2 ≤ C
  choose D hD using fun j k => (B j k).2
  --> D : Fin (n + 1) → Fin 3 → ℝ
  --> hD : ∀ (j : Fin (n + 1)) (k : Fin 3) (a : ι), ∫ (x : Cf (n + 1)), (fun a => DD (fun x => ∑ i, MM i w f g (F a) x) j k) a x ^ 2 ≤ D j k
  have k (a j) : KE j (fun x => ∑ i, MM i w f g (F a) x) ≤ ∑ k, D j k := Finset.sum_le_sum fun k _ => hD j k a
  refine ⟨(1/2)*(∑ i, ((∑ k, D i k)+∑ j : Fin (n+1), (136⁻¹*(∑ k, D i k)+136*C)))+|e| *C, fun a => (Bup e (T a)).trans ?_⟩
  --> a : ι
  --> ⊢ 1 / 2 * ∑ i, (KE i ((fun a x => ∑ i, MM i w f g (F a) x) a) + ∑ j, (136⁻¹ * KE i ((fun a x => ∑ i, MM i w f g (F a) x) a) + 136 * ∫ (x : Cf (n + 1)), (fun a x => ∑ i, MM i w f g (F a) x) a x ^ 2)) + |e| * ∫ (x : Cf (n + 1)), (fun a x => ∑ i, MM i w f g (F a) x) a x ^ 2 ≤ 1 / 2 * ∑ i, (∑ k, D i k + ∑ j, (136⁻¹ * ∑ k, D i k + 136 * C)) + |e| * C
  gcongr <;> first | exact k a _ | exact c a
structure Cert (V S w f g p q w2 : Space → ℝ) (G : Fin 21 → Space → ℝ) (m : Fin 21 → ℝ) (l : ℝ) : Prop where
  tw : Ts w
  tf : Ts f
  bg : BI g
  bp : BI p
  bq : BI q
  b2 : BI w2
  bG : ∀ k, BI (G k)
  hK : ∀ (a b : Space → ℝ) (c d : ℝ), (∀ z x y, 0 ≤ a z*x^2+2*b z*x*y+c*y^2) → HI (fun z => g z*b z) c → HI (fun z => w z*a z+f z*b z) d → 0 ≤ d
  hW : ∀ φ, Ts φ → ∀ y, ∫ z, w2 z*(‖z-y‖⁻¹*φ z^2) ≤ ∫ z, ‖z-y‖⁻¹*(M1 w f g φ z*φ z)
  hP : ∀ x y, ‖x-y‖*∑ k, G k x*G k y ≤ w2 x+w2 y
  h1 : ∀ φ, Ts φ → ∫ z, S z*φ z^2 ≤ (∫ z, ((∑ k, fderiv ℝ (M1 w f g φ) z (ee k)*fderiv ℝ φ z (ee k))/2-V z*(M1 w f g φ z*φ z)))
    +(∫ z, (l*φ z^2+∑ k, (m k*(G k z*φ z^2)-G k z*(G k z*φ z^2)/2)))+4e-8*(∫ z, gs φ z)+(∫ z, p z*φ z)^2+(∫ z, q z*φ z)^2
variable {S p q w2 : Space → ℝ} {H : Fin 21 → Space → ℝ} {m : Fin 21 → ℝ} {l e : ℝ}
lemma Cert.ineq (c : Cert VV S w f g p q w2 H m l) (lS : LocallyIntegrable S) (L : Low s e) (h : Ts u) (pa : PA s u) (one : ∫ x, u x^2 = 1) :
    ∑ i, ∫ x, S (x i)*u x^2 ≤ BB e (fun x => ∑ i, MM i w f g u x) u+4e-8*(∑ i, KE i u)+((n+1)*l+∑ k, m k^2/2+2*(∫ z, p z^2)+2*∫ z, q z^2) := by
  have M (i) := h.M i c.tw c.tf c.bg
  --> M : ∀ (i : Fin (n + 1)), Ts (MM i w f g u)
  have I := h.cc.sq.i
  --> I : Integrable (fun x => u x ^ 2) volume
  have K (i : Fin (n+1)) : 0 ≤ ∫ x, kk i.succAbove e (MM i w f g u) u x := by
    have T := h.T i c.bg
    --> T : Ts (TT i g u)
    refine c.hK _ _ _ _ (fun z => (L.step i).q (h.s2 i z) T ((pa.T i g).2 z) (pa.T i g).1) ?_ (((hi (kki _ e (M i).s h)).f2 i).cg fun z => ?_)
    --> ⊢ HI (fun z => g z * BB e (TT i g u) fun X => u (ins i z X)) (BB e (TT i g u) (TT i g u))
    · have J := hi (c.bg.mul (measurable_pi_apply i) (kki i.succAbove e (T.s.rm i) h))
      --> J : HI (fun x => g (x i) * kk i.succAbove e (fun x => TT i g u (rem i x)) u x) (∫ (x : Cf (n + 1)), g (x i) * kk i.succAbove e (fun x => TT i g u (rem i x)) u x)
      have E : BB e (TT i g u) (TT i g u) = _ := ((J.f1 i).cg fun X => by
        --> X : Cf n
        --> ⊢ ∫ (z : Space), g (ins i z X i) * kk i.succAbove e (fun x => TT i g u (rem i x)) u (ins i z X) = bb e (TT i g u) (TT i g u) X
        have := (((HI.sum fun j => HI.sum fun k => (Thi i (h.dd (Pi.single (i.succAbove j) (ee k))) c.bg X).m (DD (TT i g u) j k X)).m (1/2)).add ((Thi i h c.bg X).m ((Pot X-e)*TT i g u X)))
        --> this : HI (fun x => 1 / 2 * ∑ i_1, ∑ i_2, DD (TT i g u) i_1 i_2 X * (g x * (fderiv ℝ u (ins i x X)) (Pi.single (i.succAbove i_1) (ee i_2))) + (Pot X - e) * TT i g u X * (g x * u (ins i x X))) (1 / 2 * ∑ i_1, ∑ i_2, DD (TT i g u) i_1 i_2 X * TT i g (fun x => (fderiv ℝ u x) (Pi.single (i.succAbove i_1) (ee i_2))) X + (Pot X - e) * TT i g u X * TT i g u X)
        refine (this.cg fun z => ?_).e.trans ?_
        --> z : Space
        --> ⊢ 1 / 2 * ∑ i_1, ∑ i_2, DD (TT i g u) i_1 i_2 X * (g z * (fderiv ℝ u (ins i z X)) (Pi.single (i.succAbove i_1) (ee i_2))) + (Pot X - e) * TT i g u X * (g z * u (ins i z X)) = …
        · simp only [kk, (T.s.rm i).d2, ins1, ins2, ins3]
          --> ⊢ … = g z * ((∑ x, ∑ x_1, DD (fun X => TT i g u X) x x_1 X * DD u (i.succAbove x) x_1 (ins i z X)) / 2 + ((Pot fun j => X j) - e) * (TT i g u X * u (ins i z X)))
          simp only [DD, mul_left_comm _ (g z), ← Finset.mul_sum]; /-> ⊢ g z * (1 / 2 * ∑ i_1, ∑ i_2, (fderiv ℝ (TT i g u) X) (Pi.single i_1 (ee i_2)) * …) + g z * ((Pot X - e) * TT i g u X * u (ins i z X)) = g z * ((∑ x, ∑ x_1, (fderiv ℝ (fun X => TT i g u X) X) (Pi.single x (ee x_1)) * (fderiv ℝ u (ins i z X)) (Pi.single (i.succAbove x) (ee x_1))) / 2 + …) -/ ring
        --> ⊢ 1 / 2 * ∑ i_1, ∑ i_2, DD (TT i g u) i_1 i_2 X * TT i g (fun x => (fderiv ℝ u x) (Pi.single (i.succAbove i_1) (ee i_2))) X + (Pot X - e) * TT i g u X * TT i g u X = bb e (TT i g u) (TT i g u) X
        · simp only [bb, DD, Td i h c.bg, inss]; ring).e
      --> E : BB e (TT i g u) (TT i g u) = ∫ (x : Cf (n + 1)), g (x i) * kk i.succAbove e (fun x => TT i g u (rem i x)) u x
      rw [E]; refine (J.f2 i).cg fun z => ?_
      --> z : Space
      --> ⊢ ∫ (X : Cf n), g (ins i z X i) * kk i.succAbove e (fun x => TT i g u (rem i x)) u (ins i z X) = …
      simp only [kke i e (T.s.rm i) h.s, ins1, ins3, integral_const_mul, BB]
    --> z : Space
    --> ⊢ ∫ (X : Cf n), kk i.succAbove e (MM i w f g u) u (ins i z X) = (w z * BB e (fun X => u (ins i z X)) fun X => u (ins i z X)) + f z * BB e (TT i g u) fun X => u (ins i z X)
    · simp only [kke i e (M i).s h.s]; simp only [MM, ins1, ins3]
      --> ⊢ ∫ (X : Cf n), bb e (fun X => w z * u (ins i z X) + f z * TT i g u X) (fun X => u (ins i z X)) X = …
      exact Blin e (h.s2 i z) T (h.s2 i z) _ _
  have W2 (i j) := hi (c.b2.mul (measurable_pi_apply i) (h.cc.sq.li (locw i j)))
  --> W2 : ∀ (i j : Fin (n + 1)), HI (fun x => w2 (x i) * (‖x i - x j‖⁻¹ * u x ^ 2)) (∫ (x : Cf (n + 1)), w2 (x i) * (‖x i - x j‖⁻¹ * u x ^ 2))
  have W (i j) := hi ((h.cc.ml (M i).cc.c).li (locw i j))
  --> W : ∀ (i j : Fin (n + 1)), HI (fun x => ‖x i - x j‖⁻¹ * (MM i w f g u x * u x)) (∫ (x : Cf (n + 1)), ‖x i - x j‖⁻¹ * (MM i w f g u x * u x))
  have WW := Finset.sum_le_sum (s := .univ) fun i _ => Finset.sum_le_sum (s := .univ) fun j _ => ((W2 i j).f1 i).le ((W i j).f1 i) fun X => by
    --> i : Fin (n + 1);  x✝¹ : i ∈ Finset.univ;  j : Fin (n + 1);  x✝ : j ∈ Finset.univ;  X : Cf n
    --> ⊢ ∫ (z : Space), w2 (ins i z X i) * (‖ins i z X i - ins i z X j‖⁻¹ * u (ins i z X) ^ 2) ≤ ∫ (z : Space), ‖ins i z X i - ins i z X j‖⁻¹ * (MM i w f g u (ins i z X) * u (ins i z X))
    rcases Fin.eq_self_or_eq_succAbove i j with rfl|⟨j, rfl⟩
    --> ⊢ ∫ (z : Space), w2 (ins j z X j) * (‖ins j z X j - ins j z X j‖⁻¹ * u (ins j z X) ^ 2) ≤ ∫ (z : Space), ‖ins j z X j - ins j z X j‖⁻¹ * (MM j w f g u (ins j z X) * u (ins j z X))
    · simp
    --> j : Fin n;  x✝ : i.succAbove j ∈ Finset.univ
    --> ⊢ ∫ (z : Space), w2 (ins i z X i) * (‖ins i z X i - ins i z X (i.succAbove j)‖⁻¹ * u (ins i z X) ^ 2) ≤ ∫ (z : Space), ‖ins i z X i - ins i z X (i.succAbove j)‖⁻¹ * …
    · simpa [MM, M1, TT] using c.hW _ (h.s1 i X) (X j)
  --> WW : ∑ i, ∑ i_1, ∫ (x : Cf (n + 1)), w2 (x i) * (‖x i - x i_1‖⁻¹ * u x ^ 2) ≤ ∑ i, ∑ i_1, ∫ (x : Cf (n + 1)), ‖x i - x i_1‖⁻¹ * (MM i w f g u x * u x)
  have SC (i) : Integrable fun x => l*u x^2+∑ k, (m k*(H k (x i)*u x^2)-H k (x i)*(H k (x i)*u x^2)/2) :=
    (I.const_mul l).add (integrable_finset_sum _ fun k _ =>
      have J := (c.bG k).mul (measurable_pi_apply i) I
      (J.const_mul _).sub (((c.bG k).mul (measurable_pi_apply i) J).div_const 2))
  have O := Finset.sum_le_sum (s := .univ) fun i _ => ((hi (h.cc.sq.li (loce i lS))).f1 i).le
    ((((((hi (b1i (M i) h i)).f1 i).add ((hi (SC i)).f1 i)).add (((KEi i h).f1 i).m 4e-8)).add (hi (h.T i c.bp).cc.sq.i)).add (hi (h.T i c.bq).cc.sq.i)) fun X => by
      --> i : Fin (n + 1);  x✝ : i ∈ Finset.univ;  X : Cf n
      --> ⊢ ∫ (z : Space), S (ins i z X i) * u (ins i z X) ^ 2 ≤ (((∫ (z : Space), b1 (MM i w f g u) u i (ins i z X)) + ∫ (z : Space), l * u (ins i z X) ^ 2 + ∑ k, (m k * (H k (ins i z X i) * u (ins i z X) ^ 2) - H k (ins i z X i) * (H k (ins i z X i) * u (ins i z X) ^ 2) / 2)) + 4e-8 * ∫ (z : Space), ∑ k, DD u i k (ins i z X) ^ 2) + TT i p u X ^ 2 + TT i q u X ^ 2
      simp only [b1, h.s.d1, (M i).s.d1]; simp only [MM, ins1, ins3]
      exact c.h1 _ (h.s1 i X)
  --> O : ∑ i, ∫ (x : Cf (n + 1)), S (x i) * u x ^ 2 ≤ ∑ i, ((((∫ (x : Cf (n + 1)), b1 (MM i w f g u) u i x) + ∫ (x : Cf (n + 1)), l * u x ^ 2 + ∑ k, (m k * (H k (x i) * u x ^ 2) - H k (x i) * (H k (x i) * u x ^ 2) / 2)) + 4e-8 * KE i u + ∫ (x : Cf n), TT i p u x ^ 2) + ∫ (x : Cf n), TT i q u x ^ 2)
  have D := Finset.sum_le_sum (s := .univ) fun i _ => (((hi (b1i (M i) h i)).add (HI.sum (W i))).add (hi (kki i.succAbove e (M i).s h))).le (bbi e (M i) h) fun x => (bsplit i ..).ge
  --> D : ∑ i, (((∫ (x : Cf (n + 1)), b1 (MM i w f g u) u i x) + ∑ i_1, ∫ (x : Cf (n + 1)), ‖x i - x i_1‖⁻¹ * (MM i w f g u x * u x)) + ∫ (x : Cf (n + 1)), kk i.succAbove e (MM i w f g u) u x) ≤ ∑ i, BB e (MM i w f g u) u
  have P := (HI.sum fun i => hi (SC i)).ae ((HI.sum fun i => HI.sum (W2 i)).add ((hi I).m ((n+1)*l+∑ k, m k^2/2))) (aene.mono fun x hx => by
    --> x : Cf (n + 1);  hx : ∀ (i j : Fin (n + 1)), j ≠ i → x i ≠ x j
    --> ⊢ ∑ i, (l * u x ^ 2 + ∑ k, (m k * (H k (x i) * u x ^ 2) - H k (x i) * (H k (x i) * u x ^ 2) / 2)) ≤ ∑ i, ∑ i_1, w2 (x i) * (‖x i - x i_1‖⁻¹ * u x ^ 2) + ((↑n + 1) * l + ∑ k, m k ^ 2 / 2) * u x ^ 2
    have a : ∑ i, ∑ j, ∑ k, H k (x i)*H k (x j) ≤ ∑ i, ∑ j, (w2 (x i)*‖x i-x j‖⁻¹+w2 (x j)*‖x j-x i‖⁻¹+if j = i then ∑ k, H k (x i)*H k (x i) else 0) := by
      refine Finset.sum_le_sum fun i _ => Finset.sum_le_sum fun j _ => ?_
      --> i : Fin (n + 1);  x✝¹ : i ∈ Finset.univ;  j : Fin (n + 1);  x✝ : j ∈ Finset.univ
      --> ⊢ ∑ k, H k (x i) * H k (x j) ≤ … + …
      split_ifs with k
      --> k : j = i
      --> ⊢ ∑ k, H k (x i) * H k (x j) ≤ w2 (x i) * ‖x i - x j‖⁻¹ + w2 (x j) * ‖x j - x i‖⁻¹ + ∑ k, H k (x i) * H k (x i)
      · simp [k]
      --> k : ¬j = i  ⊢ ∑ k, H k (x i) * H k (x j) ≤ w2 (x i) * ‖x i - x j‖⁻¹ + w2 (x j) * ‖x j - x i‖⁻¹ + 0
      rw [norm_sub_rev (x j), add_zero, ← add_mul, le_mul_inv_iff₀' (norm_pos_iff.2 (sub_ne_zero.2 (hx i j k)))]
      --> ⊢ ‖x i - x j‖ * ∑ k, H k (x i) * H k (x j) ≤ w2 (x i) + w2 (x j)
      exact c.hP _ _
    have b : ∑ k, m k*∑ i, H k (x i) ≤ ∑ k, (m k^2/2+(∑ i, ∑ j, H k (x i)*H k (x j))/2) := Finset.sum_le_sum fun k _ => by
      --> k : Fin 21;  x✝ : k ∈ Finset.univ
      --> ⊢ m k * ∑ i, H k (x i) ≤ m k ^ 2 / 2 + (∑ i, ∑ j, H k (x i) * H k (x j)) / 2
      rw [← Finset.sum_mul_sum]; /-> ⊢ m k * ∑ i, H k (x i) ≤ m k ^ 2 / 2 + ((∑ i, H k (x i)) * ∑ j, H k (x j)) / 2 -/ linarith [sq_nonneg (m k-∑ i, H k (x i))]
    have s1 : ∑ k, ∑ i, ∑ j, H k (x i)*H k (x j) = ∑ i, ∑ j, ∑ k, H k (x i)*H k (x j) := by rw [Finset.sum_comm]; /-> ⊢ ∑ y, ∑ x_1, ∑ j, H x_1 (x y) * H x_1 (x j) = ∑ i, ∑ j, ∑ k, H k (x i) * H k (x j) -/ exact Finset.sum_congr rfl fun _ _ => Finset.sum_comm
    have s2 : ∑ i, ∑ j, w2 (x j)*‖x j-x i‖⁻¹ = ∑ i, ∑ j, w2 (x i)*‖x i-x j‖⁻¹ := Finset.sum_comm
    simp only [Finset.mul_sum] at b; rw [Finset.sum_comm] at b
    --> b : ∑ y, ∑ x_1, m x_1 * H x_1 (x y) ≤ ∑ k, (m k ^ 2 / 2 + (∑ i, ∑ j, H k (x i) * H k (x j)) / 2)
    simp only [Finset.sum_add_distrib, Finset.sum_sub_distrib, ← Finset.sum_div, ← mul_assoc, ← Finset.sum_mul, Finset.sum_ite_eq', Finset.mem_univ, if_true, s1, s2, Finset.sum_const, Finset.card_univ, Fintype.card_fin, nsmul_eq_mul, Nat.cast_succ] at a b ⊢
    --> a : … ≤ ∑ x_1, ∑ x_2, w2 (x x_1) * ‖x x_1 - x x_2‖⁻¹ + ∑ x_1, ∑ x_2, w2 (x x_1) * ‖x x_1 - x x_2‖⁻¹ + ∑ x_1, ∑ k, H k (x x_1) * H k (x x_1)
    --> b : ∑ y, ∑ x_1, m x_1 * H x_1 (x y) ≤ (∑ i, m i ^ 2) / 2 + (∑ i, ∑ j, ∑ k, H k (x i) * H k (x j)) / 2
    --> ⊢ (↑n + 1) * l * u x ^ 2 + ((∑ i, ∑ i_1, m i_1 * H i_1 (x i)) * u x ^ 2 - (∑ i, ∑ i_1, H i_1 (x i) * H i_1 (x i)) * u x ^ 2 / 2) ≤ (∑ i, ∑ i_1, w2 (x i) * ‖x i - x i_1‖⁻¹) * u x ^ 2 + ((↑n + 1) * l + (∑ i, m i ^ 2) / 2) * u x ^ 2
    linarith [mul_le_mul_of_nonneg_right a (sq_nonneg (u x)), mul_le_mul_of_nonneg_right b (sq_nonneg (u x))])
  --> P : ∑ i, ∫ (x : Cf (n + 1)), l * u x ^ 2 + ∑ k, (m k * (H k (x i) * u x ^ 2) - H k (x i) * (H k (x i) * u x ^ 2) / 2) ≤ (∑ i, ∑ i_1, ∫ (x : Cf (n + 1)), w2 (x i) * (‖x i - x i_1‖⁻¹ * u x ^ 2)) + ((↑n + 1) * l + ∑ k, m k ^ 2 / 2) * ∫ (x : Cf (n + 1)), u x ^ 2
  rw [one] at P
  --> P : … ≤ … + ((↑n + 1) * l + ∑ k, m k ^ 2 / 2) * 1
  rw [Bsum e M h]
  --> ⊢ … ≤ ∑ i, BB e (MM i w f g u) u + 4e-8 * ∑ i, KE i u + …
  simp only [Finset.sum_add_distrib, ← Finset.mul_sum] at O D
  --> O : … ≤ (((∑ x, ∫ (x_1 : Cf (n + 1)), b1 (MM x w f g u) u x x_1) + ∑ x, ∫ (x_1 : Cf (n + 1)), l * u x_1 ^ 2 + ∑ k, (m k * (H k (x_1 x) * u x_1 ^ 2) - H k (x_1 x) * (H k (x_1 x) * u x_1 ^ 2) / 2)) + 4e-8 * ∑ i, KE i u + ∑ x, ∫ (x_1 : Cf n), TT x p u x_1 ^ 2) + ∑ x, ∫ (x_1 : Cf n), TT x q u x_1 ^ 2
  --> D : ((∑ x, ∫ (x_1 : Cf (n + 1)), b1 (MM x w f g u) u x x_1) + ∑ x, ∑ i, ∫ (x_1 : Cf (n + 1)), ‖x_1 x - x_1 i‖⁻¹ * (MM x w f g u x_1 * u x_1)) + ∑ x, ∫ (x_1 : Cf (n + 1)), kk x.succAbove e (MM x w f g u) u x_1 ≤ ∑ i, BB e (MM i w f g u) u
  linarith [pauli h c.bp pa one, pauli h c.bq pa one, Finset.sum_nonneg (s := .univ) fun i _ => K i]
end
def SP (z : Space) : ℝ := if ‖z‖ < 0.0000571 then 8/‖z‖-8*(3*0.0000571^2-‖z‖^2)/(2*0.0000571^3) else 0
def OO : Space := !₂[-0.901, 0.94, 0]
lemma SPl (y) : LocallyIntegrable fun z => SP (z-y) := by
  have c : Continuous fun z : Space => 8*(3*0.0000571^2-‖z-y‖^2)/(2*0.0000571^3) := by fun_prop
  convert (((loc1 y).smul (8:ℝ)).sub c.locallyIntegrable).indicator (measurableSet_ball (x := y) (ε := 0.0000571)) using 1
  --> ⊢ SeminormedAddGroup.toContinuousENorm = NormedAddCommGroup.toENormedAddCommMonoid.toContinuousENorm
  all_goals try rfl
  all_goals funext z; simp [SP, indicator, dist_eq_norm, div_eq_mul_inv]
lemma SP0 {z} (h : z ≠ 0) : 0 ≤ SP z := by
  have := norm_pos_iff.2 h
  --> this : 0 < ‖z‖
  unfold SP; split_ifs
  --> h✝ : ‖z‖ < 571e-7  ⊢ 0 ≤ 8 / ‖z‖ - 8 * (3 * 571e-7 ^ 2 - ‖z‖ ^ 2) / (2 * 571e-7 ^ 3)
  · have : 0 ≤ 4*(‖z‖-0.0000571)^2*(‖z‖+2*0.0000571)/‖z‖/0.0000571^3 := by positivity
    refine this.trans_eq ?_; field_simp; /-> ⊢ 4 * (‖z‖ - 571e-7) ^ 2 * 2 * (‖z‖ + 571e-7 * 2) = 8 * (571e-7 ^ 3 * 2 - ‖z‖ * (571e-7 ^ 2 * 3 - ‖z‖ ^ 2)) -/ ring
  --> h✝ : ¬‖z‖ < 571e-7  ⊢ 0 ≤ 0
  · rfl
lemma coulP {n} (x : Cf n) : coulomb nuclei x = Pot x := by
  simp only [coulomb, Pot, VV, Finset.sum_sub_distrib, one_div]; congr 1
  --> ⊢ ∑ x_1, ∑ x_2 < x_1, ‖x x_1 - x x_2‖⁻¹ = (∑ i, ∑ j, ‖x i - x j‖⁻¹) / 2
  have : ∑ i, ∑ j, ‖x i-x j‖⁻¹ = ∑ i, ∑ j, ((if j < i then ‖x i-x j‖⁻¹ else 0)+(if i < j then ‖x j-x i‖⁻¹ else 0)) := by
    refine Finset.sum_congr rfl fun i _ => Finset.sum_congr rfl fun j _ => ?_
    --> i : Fin n;  x✝¹ : i ∈ Finset.univ;  j : Fin n;  x✝ : j ∈ Finset.univ
    --> ⊢ ‖x i - x j‖⁻¹ = (if j < i then ‖x i - x j‖⁻¹ else 0) + if i < j then ‖x j - x i‖⁻¹ else 0
    rcases lt_trichotomy i j with h|h|h
    --> h : i < j
    · simp [h, h.not_gt, norm_sub_rev]
    --> h : i = j
    · simp [h]
    --> h : j < i
    · simp [h, h.not_gt]
  rw [this]; simp only [Finset.sum_add_distrib]
  --> ⊢ … = ((∑ x_1, ∑ x_2, if x_2 < x_1 then ‖x x_1 - x x_2‖⁻¹ else 0) + ∑ x_1, ∑ x_2, if x_1 < x_2 then ‖x x_2 - x x_1‖⁻¹ else 0) / 2
  rw [Finset.sum_comm (f := fun i j => if i < j then ‖x j-x i‖⁻¹ else 0)]
  --> ⊢ … = (… + ∑ y, ∑ x_1, if x_1 < y then ‖x y - x x_1‖⁻¹ else 0) / 2
  simp [← Finset.sum_filter, Finset.filter_gt_eq_Iio]
lemma final {w f g p q w2 H m l} {κ β : ℝ} (c : Cert VV (fun z => κ*SP (z-OO)) w f g p q w2 H m l) (k0 : 0 < κ)
    (co : 0.03+34*l+∑ k, m k^2/2+2*(∫ z, p z^2)+2*(∫ z, q z^2) < κ*β) : Claim 0 ∧ ¬Claim β := by
  let A := molecule 34 17 nuclei
  let B := A.perturb (spreadCharge 8 OO 0.0000571)
  let s (i : Fin (33+1)) := i.val < 17
  let N := nuclearRepulsion nuclei
  have ts {u} (h : A.IsState u) : Ts (E := Cf (33+1)) u := ⟨h.1, h.2.1⟩
  have EA (e) {u} (h : A.IsState u) : HI (fun x => kinetic A.mass u x+A.potential x*u x^2) (BB e u u+(e+N)*1) :=
    ((bbi e (ts h) (ts h)).add (HI.m ⟨(ts h).cc.sq.i, h.2.2.2⟩ (e+N))).cg fun x => by
      --> e : ℝ;  u : (Fin 34 → Space) → ℝ;  h : A.IsState u;  x : Cf 34
      --> ⊢ bb e u u x + (e + N) * u x ^ 2 = kinetic A.mass u x + A.potential x * u x ^ 2
      simp only [A, N, molecule, kinetic, coulP, bb, DD, ee, ← sq, ← Finset.sum_div]; /-> ⊢ (∑ x_1, ∑ k, (fderiv ℝ u x) (Pi.single x_1 (EuclideanSpace.single k 1)) ^ 2) / 2 + (Pot x - e) * u x ^ 2 + (e + nuclearRepulsion nuclei) * u x ^ 2 = (∑ i, ∑ i_1, (fderiv ℝ u x) (Pi.single i (EuclideanSpace.single i_1 1)) ^ 2) / (2 * 1) + (Pot x + nuclearRepulsion nuclei) * u x ^ 2 -/ ring
  have ea (e) {u} (h : A.IsState u) : A.energy u = _ := (EA e h).e
  --> ea : ∀ (e : ℝ) {u : (Fin 34 → Space) → ℝ}, A.IsState u → A.energy u = BB e u u + (e + N) * 1
  have SI {u} (h : A.IsState u) := HI.sum fun i => hi ((ts h).cc.sq.li (loce i (SPl OO)))
  --> SI : ∀ {u : (Fin 34 → Space) → ℝ}, A.IsState u → HI (fun x => ∑ i, SP (x i - OO) * u x ^ 2) (∑ i, ∫ (x : Cf (33 + 1)), SP (x i - OO) * u x ^ 2)
  have eb {u} (h : A.IsState u) : B.energy u = A.energy u+∑ i, ∫ x, SP (x i-OO)*u x^2 := (((hi (EA 0 h).i).add (SI h)).cg fun x => by
    --> u : (Fin 34 → Space) → ℝ;  h : A.IsState u;  x : Fin 34 → Space
    --> ⊢ kinetic A.mass u x + A.potential x * u x ^ 2 + ∑ i, SP (x i - OO) * u x ^ 2 = kinetic B.mass u x + B.potential x * u x ^ 2
    rw [← Finset.sum_mul, add_assoc, ← add_mul]; rfl).e
  have ab {u} (h : A.IsState u) : A.energy u ≤ B.energy u := by
    rw [eb h, le_add_iff_nonneg_right]
    --> ⊢ 0 ≤ ∑ i, ∫ (x : Fin 34 → Space), SP (x i - OO) * u x ^ 2
    exact Finset.sum_nonneg fun i _ => integral_nonneg_of_ae ((Measure.ae_eval_ne (fun _ : Fin 34 => (volume : Measure Space)) i OO).mono fun x hx => mul_nonneg (SP0 (sub_ne_zero.2 hx)) (sq_nonneg _))
  have ke (u : Cf (33+1) → ℝ) (i) : 0 ≤ KE i u := by unfold KE; /-> ⊢ 0 ≤ ∑ k, ∫ (x : Cf (33 + 1)), DD u i k x ^ 2 -/ positivity
  have lo {u} (h : A.IsState u) : (∑ i, KE (n := 33) i u)/4-157216+N ≤ A.energy u := by
    have := Blo 0 (ts h) h.2.2.2
    --> this : (∑ i, KE i u) / 4 - 4624 * (↑33 + 1) - 0 ≤ BB 0 u u
    rw [ea 0 h]; push_cast at this; /-> this : (∑ i, KE i u) / 4 - 4624 * (33 + 1) - 0 ≤ BB 0 u u  ⊢ (∑ i, KE i u) / 4 - 157216 + N ≤ BB 0 u u + (0 + N) * 1 -/ linarith
  have ga {u} (h : A.IsState u) : A.groundEnergy ≤ A.energy u := csInf_le ⟨N-157216, by
    --> u : (Fin 34 → Space) → ℝ;  h : A.IsState u
    --> ⊢ N - 157216 ∈ lowerBounds (A.energy '' {ψ | A.IsState ψ})
    rintro _ ⟨u, h, rfl⟩; linarith [lo h, Finset.sum_nonneg (s := .univ) fun i _ => ke u i]⟩ ⟨u, h, rfl⟩
  have lb : A.groundEnergy ∈ lowerBounds (B.energy '' {u | B.IsState u}) := by rintro _ ⟨u, h, rfl⟩; /-> u : (Fin 34 → Space) → ℝ;  h : u ∈ {u | B.IsState u}  ⊢ A.groundEnergy ≤ B.energy u -/ exact (ga h).trans (ab h)
  have LW (e) (k : ∀ u, A.IsState u → e+N ≤ A.energy u) : Low s e := by
    intro u t pa
    --> u : Cf (33 + 1) → ℝ;  t : Ts u;  pa : PA s u  ⊢ 0 ≤ BB e u u
    by_cases z : u = fun _ => 0
    --> z : u = fun x => 0
    · simp [z, BB, bb, DD]
    --> z : ¬u = fun x => 0
    obtain ⟨x, hx⟩ := Function.ne_iff.1 z
    --> x : Cf (33 + 1);  hx : u x ≠ 0
    have po : 0 < ∫ x, u x^2 := t.cc.sq.c.integral_pos_of_hasCompactSupport_nonneg_nonzero t.cc.sq.k (fun _ => sq_nonneg _) (pow_ne_zero 2 hx)
    have st : A.IsState fun x => (√(∫ x, u x^2))⁻¹*u x := ⟨(t.cm _).s, (t.cm _).k, fun i j a b x => by beta_reduce; rw [pa i j a b, mul_neg], by
      --> ⊢ ∫ (x : Fin 34 → Space), (fun x => (√(∫ (x : Cf (33 + 1)), u x ^ 2))⁻¹ * u x) x ^ 2 = 1
      simp only [mul_pow, integral_const_mul, inv_pow]; rw [sq_sqrt po.le]; /-> ⊢ (∫ (x : Cf (33 + 1)), u x ^ 2)⁻¹ * ∫ (a : Fin 34 → Space), u a ^ 2 = 1 -/ exact inv_mul_cancel₀ po.ne'⟩
    have := k _ st
    --> this : e + N ≤ A.energy fun x => (√(∫ (x : Cf (33 + 1)), u x ^ 2))⁻¹ * u x
    rw [ea e st, Bsc e t t, mul_one, le_add_iff_nonneg_left] at this
    --> this : 0 ≤ (√(∫ (x : Cf (33 + 1)), u x ^ 2))⁻¹ * (√(∫ (x : Cf (33 + 1)), u x ^ 2))⁻¹ * BB e u u
    exact nonneg_of_mul_nonneg_right this (by positivity)
  have ne : {u | A.IsState u}.Nonempty := by
    by_contra k; /-> k : ¬{u | A.IsState u}.Nonempty  ⊢ False -/ linarith [(LW 1 fun u h => (k ⟨u, h⟩).elim).neg]
  have L := LW (A.groundEnergy-N) fun u h => by linarith [ga h]
  --> L : Low s (A.groundEnergy - N)
  have Q : quantity = B.groundEnergy-A.groundEnergy := rfl
  refine ⟨sub_nonneg.2 (le_csInf (ne.image _) lb), fun cl : β ≤ quantity => ?_⟩
  --> cl : β ≤ quantity  ⊢ False
  let ι := {u : Cf (33+1) → ℝ // A.IsState u ∧ ∑ i, KE i u ≤ 630000}
  obtain ⟨C, hC⟩ := Mbd (F := fun a : ι => a.1) (A.groundEnergy-N) ⟨fun a => ts a.2.1, 1, fun a => a.2.1.2.2.2.le⟩
    (fun j k => ⟨fun a => (ts a.2.1).dd _, 630000, fun a => le_trans (Finset.single_le_sum (f := fun k => ∫ x, DD a.1 j k x^2) (fun _ _ => by positivity) (Finset.mem_univ k))
      ((Finset.single_le_sum (fun i _ => ke a.1 i) (Finset.mem_univ j)).trans a.2.2)⟩) c.tw c.tf c.bg
  --> C : ℝ
  --> hC : ∀ (a : ι), (BB (A.groundEnergy - N) (fun x => ∑ i, MM i w f g (↑a) x) fun x => ∑ i, MM i w f g (↑a) x) ≤ C
  obtain ⟨T, T1, TC, Tk⟩ : ∃ T : ℝ, 1 ≤ T ∧ 1000*C ≤ T ∧ κ ≤ T := ⟨max 1 (max (1000*C) κ), by simp⟩
  have T0 : 0 < T := by linarith
  obtain ⟨_, ⟨u, (h : A.IsState u), rfl⟩, lt⟩ := exists_lt_of_csInf_lt (ne.image A.energy) (lt_add_of_pos_right A.groundEnergy (show 0 < 0.001/T by positivity))
  --> u : (Fin 34 → Space) → ℝ;  h : A.IsState u;  lt : A.energy u < A.groundEnergy + 1e-3 / T
  have k : ∑ i, KE (n := 33) i u ≤ 630000 := by linarith [lo h, L.neg, div_le_self (a := (0.001:ℝ)) (by norm_num) T1]
  have b := hC ⟨u, h, k⟩
  --> b : (BB (A.groundEnergy - N) (fun x => ∑ i, MM i w f g (↑⟨u, ⋯⟩) x) fun x => ∑ i, MM i w f g (↑⟨u, ⋯⟩) x) ≤ C
  have pa : PA s u := h.2.2.1
  have qq := L.q (ts h) (Ts.sum .univ fun i => (ts h).M i c.tw c.tf c.bg) pa (pa.M w f g) T (-1)
  --> qq : 0 ≤ BB (A.groundEnergy - N) u u * T ^ 2 + 2 * BB (A.groundEnergy - N) (fun x => ∑ i, MM i w f g u x) u * T * -1 + (BB (A.groundEnergy - N) (fun x => ∑ i, MM i w f g u x) fun x => ∑ i, MM i w f g u x) * (-1) ^ 2
  have sm : BB (A.groundEnergy-N) u u*T ≤ 0.001 := by rw [← le_div_iff₀ T0]; /-> ⊢ BB (A.groundEnergy - N) u u ≤ 1e-3 / T -/ linarith [ea (A.groundEnergy-N) h]
  have x : BB (A.groundEnergy-N) (fun x => ∑ i, MM (n := 33) i w f g u x) u ≤ 0.001 := by
    apply le_of_mul_le_mul_right _ T0
    --> ⊢ BB (A.groundEnergy - N) (fun x => ∑ i, MM i w f g u x) u * T ≤ 1e-3 * T
    dsimp only at b
    --> b : (BB (A.groundEnergy - N) (fun x => ∑ i, MM i w f g u x) fun x => ∑ i, MM i w f g u x) ≤ C
    linarith [mul_le_mul_of_nonneg_right sm T0.le]
  have I := c.ineq ((SPl OO).smul κ) L (ts h) pa h.2.2.2
  --> I : ∑ i, ∫ (x : Cf (33 + 1)), κ * SP (x i - OO) * u x ^ 2 ≤ BB (A.groundEnergy - N) (fun x => ∑ i, MM i w f g u x) u + 4e-8 * ∑ i, KE i u + (((↑33 + 1) * l + ∑ k, m k ^ 2 / 2 + 2 * ∫ (z : Space), p z ^ 2) + 2 * ∫ (z : Space), q z ^ 2)
  simp only [mul_assoc, integral_const_mul, ← Finset.mul_sum, Nat.cast_ofNat] at I
  --> I : κ * ∑ i, ∫ (a : Cf (33 + 1)), SP (a i - OO) * u a ^ 2 ≤ … + (((33 + 1) * l + ∑ k, m k ^ 2 / 2 + 2 * ∫ (z : Space), p z ^ 2) + 2 * ∫ (z : Space), q z ^ 2)
  have gb : B.groundEnergy ≤ B.energy u := csInf_le ⟨_, lb⟩ ⟨u, h, rfl⟩
  have y : β ≤ 0.001/T+∑ i, ∫ x, SP (x i-OO)*u x^2 := by linarith [eb h]
  have : κ*(0.001/T) ≤ 0.001 := by rw [← mul_div_assoc, div_le_iff₀ T0]; /-> ⊢ κ * 1e-3 ≤ 1e-3 * T -/ linarith
  linarith [mul_le_mul_of_nonneg_left y k0.le]
lemma BI.tr {f : Space → ℝ} (h : BI f) (y) : BI fun z => f (z-y) := ⟨h.m.comp (by fun_prop), h.b.imp fun _ k _ => k _, h.i.comp_sub_right y⟩
lemma Cert.tr {V S w f g p q w2 H m l} (o : Space) (c : Cert (fun z => V (z+o)) S w f g p q w2 H m l) :
    Cert V (fun z => S (z-o)) (fun z => w (z-o)) (fun z => f (z-o)) (fun z => g (z-o)) (fun z => p (z-o)) (fun z => q (z-o)) (fun z => w2 (z-o)) (fun k z => H k (z-o)) m l := by
  have T {F : Space → ℝ} {a} (h : HI F a) : HI (fun z => F (z+o)) a := ⟨h.i.comp_add_right o, (integral_add_right_eq_self F o).trans h.e⟩
  have E {F G : Space → ℝ} (h : ∀ z, F (z+o) = G z) : ∫ z, F z = ∫ z, G z := by simp only [← h, integral_add_right_eq_self]
  have M (φ) : M1 w f g (fun z => φ (z+o)) = fun z => M1 (fun z => w (z-o)) (fun z => f (z-o)) (fun z => g (z-o)) φ (z+o) := by
    funext z; simp only [M1, add_sub_cancel_right]; congr 2; /-> z : Space  ⊢ ∫ (y : Space), g y * φ (y + o) = ∫ (y : Space), g (y - o) * φ y -/ exact (E (by simp)).symm
  refine ⟨c.tw.tr (-o), c.tf.tr (-o), c.bg.tr o, c.bp.tr o, c.bq.tr o, c.b2.tr o, fun k => (c.bG k).tr o,
    fun a b x d h i j => c.hK _ _ x d (fun z => h (z+o)) (by simpa using T i) (by simpa using T j), fun φ t y => ?_, fun x y => by simpa using c.hP (x-o) (y-o), fun φ t => ?_⟩
  --> φ : Space → ℝ;  t : Ts φ;  y : Space
  --> ⊢ ∫ (z : Space), w2 (z - o) * (‖z - y‖⁻¹ * φ z ^ 2) ≤ ∫ (z : Space), ‖z - y‖⁻¹ * (M1 (fun z => w (z - o)) (fun z => f (z - o)) (fun z => g (z - o)) φ z * φ z)
  · refine (E ?_).trans_le ((c.hW _ (t.tr o) (y-o)).trans_eq (E ?_).symm) <;> simp [M, sub_sub_eq_add_sub]
  --> φ : Space → ℝ;  t : Ts φ  ⊢ (long)
  · refine (E (by simp)).trans_le ((c.h1 _ (t.tr o)).trans_eq (Eq.symm ?_))
    refine congrArg₂ _ (congrArg₂ _ (congrArg₂ _ (congrArg₂ _ (E ?_) (E ?_)) (congrArg _ (E ?_))) (congrArg (·^2) (E ?_))) (congrArg (·^2) (E ?_)) <;> simp [M, gstr, fderiv_comp_add_right]
set_option maxRecDepth 10000
lemma sti (a b s : ℝ) (ab : a < b) : (s ≤ a → ∫ t in a..s, smoothTransition ((t-a)/(b-a)) = 0) ∧ ∫ t in a..b, smoothTransition ((t-a)/(b-a)) = (b-a)/2 := by
  have p := sub_pos.2 ab
  --> p : 0 < b - a
  constructor
  --> ⊢ s ≤ a → ∫ (t : ℝ) in a..s, ((t - a) / (b - a)).smoothTransition = 0
  · intro h; rw [intervalIntegral.integral_congr (g := fun _ => 0)]; /-> h : s ≤ a  ⊢ ∫ (x : ℝ) in a..s, 0 = 0 -/ simp
    --> h : s ≤ a  ⊢ EqOn (fun t => ((t - a) / (b - a)).smoothTransition) (fun x => 0) (uIcc a s)
    intro t ht; rw [uIcc_of_ge h] at ht
    --> t : ℝ;  ht : t ∈ Icc s a  ⊢ (fun t => ((t - a) / (b - a)).smoothTransition) t = (fun x => 0) t
    exact smoothTransition.zero_of_nonpos (div_nonpos_of_nonpos_of_nonneg (by linarith [ht.2]) p.le)
  --> ⊢ ∫ (t : ℝ) in a..b, ((t - a) / (b - a)).smoothTransition = (b - a) / 2
  have e (x) : smoothTransition (1-x) = 1-smoothTransition x := by
    have := smoothTransition.pos_denom x
    --> this : 0 < expNegInvGlue x + expNegInvGlue (1 - x)
    simp only [smoothTransition, sub_sub_cancel]; rw [add_comm]; field_simp; /-> ⊢ expNegInvGlue (1 - x) = expNegInvGlue x + expNegInvGlue (1 - x) - expNegInvGlue x -/ ring
  have := intervalIntegral.integral_comp_sub_left (a := 0) (b := 1) smoothTransition 1
  --> this : ∫ (x : ℝ) in 0..1, (1 - x).smoothTransition = ∫ (x : ℝ) in 1 - 1..1 - 0, x.smoothTransition
  simp only [e] at this
  --> this : ∫ (x : ℝ) in 0..1, 1 - x.smoothTransition = ∫ (x : ℝ) in 1 - 1..1 - 0, x.smoothTransition
  rw [intervalIntegral.integral_sub (by simp) (smoothTransition.continuous.intervalIntegrable _ _)] at this
  --> this : (∫ (x : ℝ) in 0..1, 1) - ∫ (x : ℝ) in 0..1, x.smoothTransition = ∫ (x : ℝ) in 1 - 1..1 - 0, x.smoothTransition
  simp at this
  --> this : 1 - ∫ (x : ℝ) in 0..1, x.smoothTransition = ∫ (x : ℝ) in 0..1, x.smoothTransition
  rw [intervalIntegral.integral_comp_sub_right (fun t => smoothTransition (t/(b-a))), intervalIntegral.integral_comp_div _ p.ne']
  --> ⊢ (b - a) • ∫ (x : ℝ) in (a - a) / (b - a)..(b - a) / (b - a), x.smoothTransition = (b - a) / 2
  simp [p.ne']; /-> ⊢ (b - a) * ∫ (x : ℝ) in 0..1, x.smoothTransition = (b - a) / 2 -/ nlinarith
lemma amgm {x e p q : ℝ} (h : |x| ≤ e) (k : e^2 ≤ 4*p*q) (q0 : 0 < q) (a b : ℝ) : 0 ≤ p*a^2+x*a*b+q*b^2 := by
  apply nonneg_of_mul_nonneg_right _ q0
  --> ⊢ 0 ≤ q * (p * a ^ 2 + x * a * b + q * b ^ 2)
  have := (sq_le_sq' (abs_le.1 h).1 (abs_le.1 h).2).trans k
  --> this : x ^ 2 ≤ 4 * p * q
  linarith [sq_nonneg (2*q*b+x*a), mul_le_mul_of_nonneg_right this (sq_nonneg a)]
lemma amul {x y a b : ℝ} (h : |x| ≤ a) (k : |y| ≤ b) : |x*y| ≤ a*b := by
  rw [abs_mul]; exact mul_le_mul h k (abs_nonneg _) ((abs_nonneg _).trans h)
lemma perr {x y a b e f m : ℝ} (h : |x-a| ≤ e) (l : |x| ≤ m) (k : |y-b| ≤ f) : |x*y-a*b| ≤ e*|b|+m*f := by
  rw [show x*y-a*b = (x-a)*b+x*(y-b) by ring]
  --> ⊢ |(x - a) * b + x * (y - b)| ≤ e * |b| + m * f
  exact (abs_add_le _ _).trans (add_le_add (amul h le_rfl) (amul l k))
lemma btw {a b x : ℝ} (h : a ≤ x) (k : x ≤ b) (v : ℝ) : a*v ≤ x*v ∨ b*v ≤ x*v := by
  rcases le_total 0 v with p|p
  --> p : 0 ≤ v
  · left; /-> ⊢ a * v ≤ x * v -/ nlinarith
  --> p : v ≤ 0
  · right; /-> ⊢ b * v ≤ x * v -/ nlinarith
def Zn : Fin 10 → ℝ := ![6,6,7,1,1,1,1,1,1,1]
def Rn : Fin 10 → ℝ := ![2.649,2.688,4.444,3.910,3.910,3.790,3.912,3.912,4.855,4.855]
def Pn : Fin 10 → Space := ![!₂[-3.357, -0.052, 0], !₂[1.013, -0.947, 0], !₂[3.473, 0.157, 0], !₂[-3.697, -1.213, 1.684], !₂[-3.697, -1.213, -1.684], !₂[-4.641, 1.554, 0], !₂[0.808, -2.147, -1.69], !₂[0.808, -2.147, 1.69], !₂[3.689, 1.27, 1.546], !₂[3.689, 1.27, -1.546]]
lemma VVe (z) : VV (z+OO) = 8/‖z‖+∑ k, Zn k/‖z+OO-Pn k‖ := by
  simp [VV, nuclei, Fin.sum_univ_succ, Zn, Pn, OO]; ring
lemma Pnb (k z) : 0 ≤ Zn k ∧ 2.6 ≤ Rn k ∧ Rn k+-(‖z‖+0.001) ≤ ‖z+OO-Pn k‖ ∧ ‖z+OO-Pn k‖ ≤ Rn k+(‖z‖+0.001) := by
  obtain ⟨a,b,c,d⟩ : 0 ≤ Zn k ∧ 2.6 ≤ Rn k ∧ (Rn k-0.001)^2 ≤ ‖OO-Pn k‖^2 ∧ ‖OO-Pn k‖^2 ≤ (Rn k+0.001)^2 := by
    rw [EuclideanSpace.real_norm_sq_eq]
    --> ⊢ 0 ≤ Zn k ∧ 2.6 ≤ Rn k ∧ (Rn k - 1e-3) ^ 2 ≤ ∑ i, (OO - Pn k).ofLp i ^ 2 ∧ ∑ i, (OO - Pn k).ofLp i ^ 2 ≤ (Rn k + 1e-3) ^ 2
    fin_cases k <;> simp [Zn, Rn, Pn, OO, Fin.sum_univ_three] <;> norm_num
  have c := le_of_sq_le_sq c (norm_nonneg _)
  --> c : Rn k - 1e-3 ≤ ‖OO - Pn k‖
  have d := le_of_sq_le_sq d (by linarith)
  --> d : ‖OO - Pn k‖ ≤ Rn k + 1e-3
  rw [add_sub_assoc]
  --> ⊢ 0 ≤ Zn k ∧ 2.6 ≤ Rn k ∧ Rn k + -(‖z‖ + 1e-3) ≤ ‖z + (OO - Pn k)‖ ∧ ‖z + (OO - Pn k)‖ ≤ Rn k + (‖z‖ + 1e-3)
  exact ⟨a, b, by linarith [norm_le_add_norm_add' z (OO-Pn k)], by linarith [norm_add_le z (OO-Pn k)]⟩
open Numerics
attribute [local irreducible] Numerics.n
lemma Voe (s) : Vo s = ∑ k, Zn k/(Rn k+s) := by simp [Vo, Fin.sum_univ_succ, Zn, Rn, add_assoc]
def In (i : ℕ) (s : ℝ) := i < n ∧ r i ≤ s ∧ s < r (i+1)
def st (v : ℕ → ℝ) (s : ℝ) := ∑ i ∈ Finset.range n, if r i ≤ s ∧ s < r (i+1) then v i else 0
lemma stB (v) : BI fun z : Space => st v ‖z‖ := by
  have m (i) : MeasurableSet {z : Space | r i ≤ ‖z‖ ∧ ‖z‖ < r (i+1)} := measurable_norm measurableSet_Ico
  refine ⟨Finset.measurable_sum _ fun i _ => .ite (m i) measurable_const measurable_const,
    ⟨∑ i ∈ Finset.range n, ‖v i‖, fun z => norm_sum_le_of_le _ fun i _ => by split_ifs <;> simp⟩, integrable_finset_sum _ fun i _ => ?_⟩
  --> i : ℕ;  x✝ : i ∈ Finset.range n
  --> ⊢ Integrable (fun z => if r i ≤ ‖z‖ ∧ ‖z‖ < r (i + 1) then v i else 0) volume
  refine ((integrableOn_const (C := v i) (ne_top_of_le_ne_top (measure_ball_lt_top (μ := volume) (x := (0:Space)) (r := r (i+1))).ne (measure_mono fun z hz => mem_ball_zero_iff.2 hz.2))).integrable_indicator (m i)).congr (.of_forall fun z => by simp [indicator])
def vec (y m a b d t : ℝ) (k : ℕ) : ℝ := [y,m,a,b,d,t].getD k 0
def LL (j k : ℕ) (m a b d t : ℝ) := Y j k 1*m+Y j k 2*a+Y j k 3*b+Y j k 4*d+Y j k 5*t
def QQ (j : ℕ) (m a b d t : ℝ) := m*LL j 1 m a b d t+a*LL j 2 m a b d t+b*LL j 3 m a b d t+d*LL j 4 m a b d t+t*LL j 5 m a b d t
lemma psd' {k : ℕ} {M : ℕ → ℕ → ℝ} {p : Prop} (H : (p ∧ (∀ b, b < k+1 → M 0 b = 0 ∧ M b 0 = 0) ∧ psd k fun a b => M (a+1) (b+1)) ∨ psd (k+1) M) : psd (k+1) M := by
  rcases H with ⟨_, z, H⟩|H
  swap; /-> H : psd (k + 1) M -/ exact H
  --> left✝ : p;  z : ∀ b < k + 1, M 0 b = 0 ∧ M b 0 = 0;  H : psd k fun a b => M (a + 1) (b + 1)
  intro x
  rw [Finset.sum_range_succ']
  --> ⊢ 0 ≤ ∑ k_1 ∈ Finset.range k, ∑ j ∈ Finset.range (k + 1), x (k_1 + 1) * M (k_1 + 1) j * x j + ∑ j ∈ Finset.range (k + 1), x 0 * M 0 j * x j
  refine add_nonneg ((H fun i => x (i+1)).trans_eq (Finset.sum_congr rfl fun i hi => ?_)) (Finset.sum_nonneg fun i hi => by simp [(z i (Finset.mem_range.1 hi)).1])
  --> i : ℕ;  hi : i ∈ Finset.range k
  --> ⊢ ∑ j ∈ Finset.range k, x (i + 1) * (fun a b => M (a + 1) (b + 1)) i j * x (j + 1) = ∑ j ∈ Finset.range (k + 1), x (i + 1) * M (i + 1) j * x j
  rw [Finset.sum_range_succ', (z (i+1) (by simpa using hi)).2]; /-> ⊢ … = ∑ k ∈ Finset.range k, x (i + 1) * M (i + 1) (k + 1) * x (k + 1) + x (i + 1) * 0 * x 0 -/ simp
structure Rad (F : Space → ℝ) (v d : ℕ → ℝ) : Prop where
  t : Ts F
  o : ∀ z, r n ≤ ‖z‖ → F z = 0 ∧ ∀ k, fderiv ℝ F z (ee k) = 0
  val : ∀ {i z}, In i ‖z‖ → |F z-v i| ≤ h i*(|d i|+|d (i+1)-d i|)
  der : ∀ {i z}, In i ‖z‖ → ∃ δ, |δ-d i| ≤ |d (i+1)-d i| ∧ ∀ k, fderiv ℝ F z (ee k) = δ*(z k/‖z‖)
section
variable (Fa : Facts)
include Fa
lemma rlt {i} (k : i < n) : r i < r (i+1) := Fa.1.2.2 i k
lemma rmo {i j} (k : i ≤ j) (l : j ≤ n) : r i ≤ r j := by
  induction j, k using Nat.le_induction with
  --> l : i ≤ n  ⊢ r i ≤ r i
  | base => rfl
  --> ih : j ≤ n → r i ≤ r j;  l : j + 1 ≤ n  ⊢ r i ≤ r (j + 1)
  | succ j _ ih => exact (ih (by omega)).trans (rlt Fa l).le
lemma rnn {i} (l : i ≤ n) : 0 ≤ r i := Fa.1.1.symm.trans_le (rmo Fa i.zero_le l)
lemma rcs (z : Space) : r n ≤ ‖z‖ ∨ ∃ i, In i ‖z‖ := by
  by_contra! H
  --> H : ‖z‖ < r n ∧ ∀ (i : ℕ), ¬In i ‖z‖  ⊢ False
  have this (i) (k : i ≤ n) : r i ≤ ‖z‖ := by
    induction i with
    --> k : 0 ≤ n  ⊢ r 0 ≤ ‖z‖
    | zero => simp [Fa.1.1]
    --> ih : i ≤ n → r i ≤ ‖z‖;  k : i + 1 ≤ n  ⊢ r (i + 1) ≤ ‖z‖
    | succ i ih => exact not_lt.1 fun l => H.2 i ⟨k, ih (by omega), l⟩
  linarith [this n le_rfl, H.1]
lemma stI {i s} (I : In i s) (v) : st v s = v i := by
  rw [st, Finset.sum_eq_single_of_mem i (Finset.mem_range.2 I.1), if_pos I.2]
  --> ⊢ ∀ b ∈ Finset.range n, b ≠ i → (if r b ≤ s ∧ s < r (b + 1) then v b else 0) = 0
  intro j hj ne; refine if_neg fun k => ?_
  --> j : ℕ;  hj : j ∈ Finset.range n;  ne : j ≠ i;  k : r j ≤ s ∧ s < r (j + 1)  ⊢ False
  rcases ne.lt_or_gt with l|l
  --> l : j < i
  · linarith [rmo Fa (i := j+1) l I.1.le, I.2.1, k.2]
  --> l : i < j
  · linarith [rmo Fa (i := i+1) l (Finset.mem_range.1 hj).le, I.2.2, k.1]
lemma stO {s} (I : r n ≤ s) (v) : st v s = 0 :=
  Finset.sum_eq_zero fun i l => if_neg fun k => by linarith [rmo Fa (i := i+1) (Finset.mem_range.1 l) le_rfl, k.2]
lemma mkRad (v d : ℕ → ℝ) (d0 : d 0 = 0) (d1 : d 1 = 0) (dn : d n = 0) (vn : v n = 0) (rc : ∀ i < n, v (i+1) = v i+h i*(d i+d (i+1))/2) : ∃ F, Rad F v d := by
  let T (i s) := (d (i+1)-d i)*smoothTransition ((s-r i)/(r (i+1)-r i))
  obtain ⟨D, eD⟩ : ∃ D : ℝ → ℝ, D = fun s => ∑ i ∈ Finset.range n, T i s := ⟨_, rfl⟩
  have sD : Sm D := eD ▸ ContDiff.sum fun i _ => contDiff_const.mul (smoothTransition.contDiff.comp (by fun_prop))
  have lo (i s) (k : i ≤ n) (l : r i ≤ s) : ∑ j ∈ Finset.range i, T j s = d i := by
    rw [Finset.sum_congr rfl (g := fun j => d (j+1)-d j), Finset.sum_range_sub, d0, sub_zero]
    --> ⊢ ∀ x ∈ Finset.range i, T x s = d (x + 1) - d x
    intro j hj; rw [Finset.mem_range] at hj
    --> j : ℕ;  hj : j < i  ⊢ T j s = d (j + 1) - d j
    simp only [T]; rw [smoothTransition.one_of_one_le, mul_one]
    --> ⊢ 1 ≤ (s - r j) / (r (j + 1) - r j)
    rw [one_le_div (sub_pos.2 (rlt Fa (by omega)))]; /-> ⊢ r (j + 1) - r j ≤ s - r j -/ linarith [rmo Fa (i := j+1) hj k]
  have ce (i s) (k : i < n) (l : r i ≤ s) (u : s ≤ r (i+1)) : D s = d i+T i s := by
    rw [← lo i s k.le l, ← Finset.sum_range_succ (T · s), eD]
    --> ⊢ (fun s => ∑ i ∈ Finset.range n, T i s) s = ∑ x ∈ Finset.range (i + 1), T x s
    refine (Finset.sum_subset (Finset.range_mono k) fun j a b => ?_).symm
    --> j : ℕ;  a : j ∈ Finset.range n;  b : j ∉ Finset.range i.succ  ⊢ T j s = 0
    rw [Finset.mem_range] at a b
    --> a : j < n;  b : ¬j < i.succ
    exact mul_eq_zero_of_right _ (smoothTransition.zero_of_nonpos (div_nonpos_of_nonpos_of_nonneg (by linarith [rmo Fa (i := i+1) (by omega) a.le]) (sub_pos.2 (rlt Fa a)).le))
  have ou (s) (l : r n ≤ s) : D s = 0 := by rw [eD]; /-> ⊢ (fun s => ∑ i ∈ Finset.range n, T i s) s = 0 -/ exact (lo n s le_rfl l).trans dn
  obtain ⟨f, f0, fd⟩ : ∃ f : ℝ → ℝ, f 0 = v 0 ∧ ∀ s, HasDerivAt f (D s) s := ⟨fun s => v 0+∫ t in 0..s, D t, by simp, fun s => (sD.continuous.integral_hasStrictDerivAt _ _).hasDerivAt.const_add _⟩
  have sf : Sm f := contDiff_infty_iff_deriv.2 ⟨fun s => (fd s).differentiableAt, by rwa [deriv_eq fd]⟩
  have mv (a b M : ℝ) (ab : a ≤ b) (k : ∀ s ∈ Ico a b, |D s| ≤ M) : |f b-f a| ≤ M*(b-a) :=
    norm_image_sub_le_of_norm_deriv_le_segment' (fun s _ => (fd s).hasDerivWithinAt) k b ⟨ab, le_rfl⟩
  have nd (i) (k : i ≤ n) : f (r i) = v i := by
    induction i with
    --> k : 0 ≤ n  ⊢ f (r 0) = v 0
    | zero => rw [Fa.1.1, f0]
    | succ i ih =>
      --> ih : i ≤ n → f (r i) = v i;  k : i + 1 ≤ n  ⊢ f (r (i + 1)) = v (i + 1)
      have l := rlt Fa k
      --> l : r i < r (i + 1)
      have := intervalIntegral.integral_eq_sub_of_hasDerivAt (fun s _ => fd s) (sD.continuous.intervalIntegrable (r i) (r (i+1)))
      --> this : ∫ (y : ℝ) in r i..r (i + 1), D y = f (r (i + 1)) - f (r i)
      rw [intervalIntegral.integral_congr (g := fun s => d i+T i s) (fun s hs => by rw [uIcc_of_le l.le] at hs; /-> s : ℝ;  hs : s ∈ Icc (r i) (r (i + 1))  ⊢ D s = (fun s => d i + T i s) s -/ exact ce i s k hs.1 hs.2),
        intervalIntegral.integral_add (by simp) (Continuous.intervalIntegrable (by fun_prop) _ _)] at this
      --> this : (∫ (x : ℝ) in r i..r (i + 1), d i) + ∫ (x : ℝ) in r i..r (i + 1), T i x = f (r (i + 1)) - f (r i)
      simp only [T, intervalIntegral.integral_const_mul, (sti _ _ 0 l).2, intervalIntegral.integral_const, smul_eq_mul] at this
      --> this : (r (i + 1) - r i) * d i + (d (i + 1) - d i) * ((r (i + 1) - r i) / 2) = f (r (i + 1)) - f (r i)
      rw [rc i k, h]; /-> ⊢ f (r (i + 1)) = v i + (r (i + 1) - r i) * (d i + d (i + 1)) / 2 -/ linarith [ih (by omega)]
  have er (i s) (k : i < n) (l : r i ≤ s) (u : s ≤ r (i+1)) : |D s-d i| ≤ |d (i+1)-d i| := by
    rw [ce i s k l u, add_sub_cancel_left]
    --> ⊢ |T i s| ≤ |d (i + 1) - d i|
    exact (amul le_rfl (by rw [abs_of_nonneg (smoothTransition.nonneg _)]; exact smoothTransition.le_one _)).trans_eq (mul_one _)
  have n0 : 0 < n := by simp [n]
  have ze : (fun z : Space => f ‖z‖) =ᶠ[𝓝 0] fun _ => f 0 := by
    filter_upwards [Metric.ball_mem_nhds (0:Space) (Fa.1.1.symm.trans_lt (rlt Fa n0))] with z hz
    --> z : Space;  hz : z ∈ Metric.ball 0 (r (0 + 1))  ⊢ f ‖z‖ = f 0
    simpa [sub_eq_zero] using mv 0 ‖z‖ 0 (norm_nonneg _) fun s hs => by simpa [d0, d1] using er 0 s n0 (Fa.1.1.trans_le hs.1) (hs.2.trans (mem_ball_zero_iff.1 hz)).le
  --> ze : (fun z => f ‖z‖) =ᶠ[𝓝 0] fun x => f 0
  have gr (z : Space) (k) : fderiv ℝ (fun z : Space => f ‖z‖) z (ee k) = D ‖z‖*(z k/‖z‖) := by
    by_cases e : z = 0
    --> e : z = 0
    · simp [e, ze.fderiv_eq]
    --> e : ¬z = 0
    have a := (hasStrictFDerivAt_norm_sq z).hasFDerivAt.sqrt (by simpa)
    --> a : HasFDerivAt (fun y => √(‖y‖ ^ 2)) ((1 / (2 * √(‖z‖ ^ 2))) • 2 • (innerSL ℝ) z) z
    simp only [sqrt_sq (norm_nonneg _)] at a
    --> a : HasFDerivAt (fun y => ‖y‖) ((1 / (2 * ‖z‖)) • 2 • (innerSL ℝ) z) z
    have b : HasFDerivAt (fun z : Space => f ‖z‖) _ z := (fd _).comp_hasFDerivAt z a
    --> b : HasFDerivAt (fun z => f ‖z‖) (D ‖z‖ • (1 / (2 * ‖z‖)) • 2 • (innerSL ℝ) z) z
    rw [b.fderiv]; simp [ee, EuclideanSpace.inner_single_right]; left; /-> ⊢ ‖z‖⁻¹ * 2⁻¹ * (2 * z.ofLp k) = z.ofLp k / ‖z‖ -/ ring
  have fo (z : Space) (l : r n ≤ ‖z‖) : f ‖z‖ = 0 := by simpa [nd n le_rfl, vn] using mv _ _ 0 l fun s hs => by simp [ou s hs.1]
  refine ⟨fun z => f ‖z‖, ⟨contDiff_iff_contDiffAt.2 fun z => ?_, hcs _ fo⟩, fun z l => ⟨fo z l, by simp [gr, ou _ l]⟩, fun {i z} I => ?_, fun {i z} I => ⟨_, er i _ I.1 I.2.1 I.2.2.le, gr z⟩⟩
  --> z : Space  ⊢ ContDiffAt ℝ (↑⊤) (fun z => f ‖z‖) z
  · by_cases e : z = 0
    --> e : z = 0
    · subst e; /-> ⊢ ContDiffAt ℝ (↑⊤) (fun z => f ‖z‖) 0 -/ exact contDiffAt_const.congr_of_eventuallyEq ze
    --> e : ¬z = 0
    · exact sf.contDiffAt.comp z (contDiffAt_norm ℝ e)
  --> i : ℕ;  z : Space;  I : In i ‖z‖  ⊢ |f ‖z‖ - v i| ≤ h i * (|d i| + |d (i + 1) - d i|)
  · rw [← nd i I.1.le, mul_comm]
    --> ⊢ |f ‖z‖ - f (r i)| ≤ (|d i| + |d (i + 1) - d i|) * h i
    refine (mv _ _ (|d i|+|d (i+1)-d i|) I.2.1 fun s hs => ?_).trans (mul_le_mul_of_nonneg_left (by unfold h; linarith [I.2.2]) (by positivity))
    --> s : ℝ;  hs : s ∈ Ico (r i) ‖z‖  ⊢ |D s| ≤ |d i| + |d (i + 1) - d i|
    linarith [er i s I.1 hs.1 (hs.2.trans I.2.2).le, abs_sub_abs_le_abs_sub (D s) (d i)]
lemma cells {F : Space → ℝ} (I : Integrable F) (o : ∀ z, r n < ‖z‖ → 0 ≤ F z) (v : ℕ → ℝ) (k : ∀ i < n, v i ≤ ∫ s in r i..r (i+1), JJ F s) : ∑ i ∈ Finset.range n, v i ≤ ∫ z, F z := by
  refine (Finset.sum_le_sum fun i l => k i (Finset.mem_range.1 l)).trans ?_
  --> ⊢ ∑ i ∈ Finset.range n, ∫ (s : ℝ) in r i..r (i + 1), JJ F s ≤ ∫ (z : Space), F z
  rw [intervalIntegral.sum_integral_adjacent_intervals fun i l => JJi I (rnn Fa l.le) (rlt Fa l).le, Fa.1.1]
  --> ⊢ ∫ (x : ℝ) in 0..r n, JJ F x ≤ ∫ (z : Space), F z
  exact JJle I (rnn Fa le_rfl) o
lemma upc {v : ℕ → ℝ} {K : Space → ℝ} (I : Integrable fun z => st v ‖z‖*K z) (u : ℕ → ℝ) (y : ℝ)
    (k : ∀ i s, In i s → 0 < s → s ≠ y → 4*π*s^2*(v i*∫ p, K (s • om p) ∂sg) ≤ u i) : ∫ z, st v ‖z‖*K z ≤ ∑ i ∈ Finset.range n, h i*u i := by
  have := cells Fa I.neg (fun z l => by simp [stO Fa l.le]) (fun i => -(h i*u i)) fun i l => by
    --> i : ℕ;  l : i < n  ⊢ -(h i * u i) ≤ ∫ (s : ℝ) in r i..r (i + 1), JJ (-fun z => st v ‖z‖ * K z) s
    refine le_trans (by simp [h]) (intervalIntegral.integral_mono_ae_restrict (f := fun _ => -u i) (rlt Fa l).le (by simp) (JJi I.neg (rnn Fa l.le) (rlt Fa l).le) ?_)
    --> ⊢ (fun x => -u i) ≤ᵐ[volume.restrict (Icc (r i) (r (i + 1)))] JJ (-fun z => st v ‖z‖ * K z)
    rw [← Measure.restrict_congr_set Ioo_ae_eq_Icc]
    --> ⊢ (fun x => -u i) ≤ᵐ[volume.restrict (Ioo (r i) (r (i + 1)))] JJ (-fun z => st v ‖z‖ * K z)
    filter_upwards [ae_restrict_mem measurableSet_Ioo, Measure.ae_ne _ y] with s a b
    --> s : ℝ;  a : s ∈ Ioo (r i) (r (i + 1));  b : s ≠ y  ⊢ -u i ≤ JJ (-fun z => st v ‖z‖ * K z) s
    have s0 := (rnn Fa l.le).trans_lt a.1
    --> s0 : 0 < s
    have J : In i s := ⟨l, a.1.le, a.2⟩
    simpa [JJ, omn s0.le, stI Fa J, integral_neg, integral_const_mul] using k i s J s0 b
  --> this : ∑ i ∈ Finset.range n, -(h i * u i) ≤ ∫ (z : Space), (-fun z => st v ‖z‖ * K z) z
  simpa [integral_neg] using this
lemma stL (v) {K : Space → ℝ} (l : LocallyIntegrable K) : Integrable fun z => st v ‖z‖*K z := by
  refine ((stB v).mul measurable_id ((l.integrableOn_isCompact (isCompact_closedBall 0 (r n))).integrable_indicator measurableSet_closedBall)).congr (.of_forall fun z => ?_)
  --> z : Space
  --> ⊢ (fun x => st v ‖id x‖ * (Metric.closedBall 0 (r n)).indicator K x) z = (fun z => st v ‖z‖ * K z) z
  rcases le_total ‖z‖ (r n) with k|k
  --> k : ‖z‖ ≤ r n
  · simp [k]
  --> k : r n ≤ ‖z‖
  · simp [stO Fa k]
lemma iA2 : ∫ z : Space, st a2 ‖z‖*(-1) ≤ A2 := upc Fa (stL Fa _ (locallyIntegrable_const _)) _ 0 fun i s I s0 _ => by
  --> ⊢ 4 * π * s ^ 2 * (a2 i * ∫ (p : ℝ × ℝ), -1 ∂sg) ≤ max (rho i * -a2 i) (rho (i + 1) * -a2 i)
  have := rnn Fa I.1.le
  --> this : 0 ≤ r i
  simpa using btw (a := rho i) (b := rho (i+1)) (x := 4*π*s^2) (by unfold rho; gcongr; exact I.2.1) (by unfold rho; gcongr; exact I.2.2.le) (a2 i)
lemma upv {v : ℕ → ℝ} {K : Space → ℝ} (l : LocallyIntegrable K) (v0 : ∀ i < n, 0 ≤ v i) (u : ℕ → ℝ) (y : ℝ)
    (k : ∀ i s, s ≤ r (i+1) → 0 < s → s ≠ y → s^2*(∫ p, K (s • om p) ∂sg) ≤ r (i+1)^2*u i) : ∫ z, st v ‖z‖*K z ≤ ∑ i ∈ Finset.range n, vol i*(v i*u i) := by
  simp only [vol, mul_assoc]
  --> ⊢ ∫ (z : Space), st v ‖z‖ * K z ≤ ∑ i ∈ Finset.range n, h i * (rho (i + 1) * (v i * u i))
  refine upc Fa (stL Fa _ l) _ y fun i s I a b => ?_
  --> i : ℕ;  s : ℝ;  I : In i s;  a : 0 < s;  b : s ≠ y
  --> ⊢ 4 * π * s ^ 2 * (v i * ∫ (p : ℝ × ℝ), K (s • om p) ∂sg) ≤ rho (i + 1) * (v i * u i)
  unfold rho; /-> ⊢ 4 * π * s ^ 2 * (v i * ∫ (p : ℝ × ℝ), K (s • om p) ∂sg) ≤ 4 * π * r (i + 1) ^ 2 * (v i * u i) -/ linarith [mul_le_mul_of_nonneg_left (k i s I.2.2.le a b) (mul_nonneg pi_pos.le (v0 i I.1))]
variable {χ f : Space → ℝ} (Rx : Rad χ vx dx) (Rf : Rad f vf df)
include Rx
lemma xb {i z} (I : In i ‖z‖) : |χ z| ≤ xh i ∧ (xl i = 0 ∨ xl i ≤ χ z) ∧ xl i^2 ≤ χ z^2 ∧ 0 < xh i := by
  obtain ⟨a,b,d,-⟩ := Fa.2.2.1 i I.1
  --> a : 0 ≤ xl i;  b : xl i = 0 ∨ xl i ≤ vx i - ex i;  d : |vx i| + ex i < xh i
  have e : |χ z-vx i| ≤ ex i := Rx.val I
  have k : xl i = 0 ∨ xl i ≤ χ z := b.imp_right fun _ => by linarith [(abs_le.1 e).1]
  have := abs_sub_abs_le_abs_sub (χ z) (vx i)
  --> this : |χ z| - |vx i| ≤ |χ z - vx i|
  refine ⟨by linarith, k, ?_, by linarith [abs_nonneg (χ z)]⟩
  --> ⊢ xl i ^ 2 ≤ χ z ^ 2
  rcases k with k|k
  --> k : xl i = 0
  · simp [k, sq_nonneg]
  --> k : xl i ≤ χ z
  · gcongr
include Rf
lemma wpt (z : Space) (x s u : ℝ) : 0 ≤ st (fun i => w2 (i/30)) ‖z‖ ∧ 0 ≤ (χ z*χ z-st (fun i => w2 (i/30)) ‖z‖)*x^2+f z*x*s-st (g 0) ‖z‖*x*u+st a1 ‖z‖*s^2-st a2 ‖z‖*s*u+st a3 ‖z‖*u^2 := by
  rcases rcs Fa z with o|⟨i, I⟩
  --> o : r n ≤ ‖z‖
  · simp [stO Fa o, (Rx.o z o).1, (Rf.o z o).1]
  --> i : ℕ;  I : In i ‖z‖
  simp only [stI Fa I]
  --> ⊢ 0 ≤ w2 (i / 30) ∧ 0 ≤ (χ z * χ z - w2 (i / 30)) * x ^ 2 + f z * x * s - g 0 i * x * u + a1 i * s ^ 2 - a2 i * s * u + a3 i * u ^ 2
  have k (j l) := psd' (k := 2) (M := wm i j) (Fa.2.2.2.2.1 i I.1 j l) (vec x s u 0 0 0)
  have a := k 0 (by simp)
  have b := k 1 (by simp)
  norm_num [Finset.sum_range_succ, wm, vec] at a b
  --> a : 0 ≤ x * w1 i * x + x * (vf i + -ef i) * s + -(x * g 0 i * u) + (s * a1 i * s + -(s * a2 i * u)) + u * a3 i * u
  --> b : 0 ≤ x * w1 i * x + x * (vf i + ef i) * s + -(x * g 0 i * u) + (s * a1 i * s + -(s * a2 i * u)) + u * a3 i * u
  obtain ⟨d,-,-,d0⟩ := Fa.2.2.2.1 i I.1
  --> d : w1 i + w2 (i / 30) ≤ xl i ^ 2;  d0 : 0 ≤ w2 (i / 30)
  refine ⟨d0, ?_⟩
  --> ⊢ 0 ≤ (χ z * χ z - w2 (i / 30)) * x ^ 2 + f z * x * s - g 0 i * x * u + a1 i * s ^ 2 - a2 i * s * u + a3 i * u ^ 2
  have e : |f z-vf i| ≤ ef i := Rf.val I
  have := mul_le_mul_of_nonneg_right (d.trans (xb Fa Rx I).2.2.1) (sq_nonneg x)
  --> this : (w1 i + w2 (i / 30)) * x ^ 2 ≤ χ z ^ 2 * x ^ 2
  rcases btw (abs_le.1 e).1 (abs_le.1 e).2 (x*s) with l|l <;> linarith
lemma cK (a b : Space → ℝ) (e d : ℝ) (p : ∀ z x y, 0 ≤ a z*x^2+2*b z*x*y+e*y^2) (I : HI (fun z => st (g 0) ‖z‖*b z) e) (J : HI (fun z => χ z*χ z*a z+f z*b z) d) : 0 ≤ d := by
  have e0 : 0 ≤ e := by simpa using p 0 0 1
  have S (v) (x : ℝ) := hi (stL Fa v (locallyIntegrable_const x))
  --> S : ∀ (v : ℕ → ℝ) (x : ℝ), HI (fun z => st v ‖z‖ * x) (∫ (x_1 : Space), st v ‖x_1‖ * x)
  have V (v v0) := upv Fa (v := v) (locallyIntegrable_const 1) v0 (fun _ => 1) 0 fun i s a b _ => by simp; /-> p : ∀ (z : Space) (x y : ℝ), 0 ≤ a✝ z * x ^ 2 + 2 * b✝ z * x * y + e * y ^ 2;  I : HI (fun z => st (g 0) ‖z‖ * b✝ z) e;  J : HI (fun z => χ z * χ z * a✝ z + f z * b✝ z) d;  v : ℕ → ℝ;  v0 : ∀ i < n, 0 ≤ v i;  i : ℕ;  s : ℝ;  a : s ≤ r (i + 1);  b : 0 < s;  x✝ : s ≠ 0  ⊢ s ^ 2 ≤ r (i + 1) ^ 2 -/ gcongr
  --> V : ∀ (v : ℕ → ℝ), (∀ i < n, 0 ≤ v i) → ∫ (z : Space), st v ‖z‖ * 1 ≤ ∑ i ∈ Finset.range n, vol i * (v i * 1)
  have v1 := V a1 fun i l => (Fa.2.2.2.1 i l).2.1
  --> v1 : ∫ (z : Space), st a1 ‖z‖ * 1 ≤ ∑ i ∈ Finset.range n, vol i * (a1 i * 1)
  have v3 := V a3 fun i l => (Fa.2.2.2.1 i l).2.2.1
  --> v3 : ∫ (z : Space), st a3 ‖z‖ * 1 ≤ ∑ i ∈ Finset.range n, vol i * (a3 i * 1)
  have H := ((J.add (I.m (-mu0))).add ((((S a1 1).add ((S a2 (-1)).m mu0)).add ((S a3 1).m (mu0^2))).m e)).nn fun z => by
    --> z : Space
    --> ⊢ 0 ≤ χ z * χ z * a z + f z * b z + -mu0 * (st (g 0) ‖z‖ * b z) + e * (st a1 ‖z‖ * 1 + mu0 * (st a2 ‖z‖ * -1) + mu0 ^ 2 * (st a3 ‖z‖ * 1))
    have a0 : 0 ≤ a z := by simpa using p z 1 0
    have di := discrim_le_zero (a := a z) (b := 2*b z) (c := e) fun x => by linarith [p z x 1]
    --> di : discrim (a z) (2 * b z) e ≤ 0
    unfold discrim at di
    --> di : (2 * b z) ^ 2 - 4 * a z * e ≤ 0
    rcases e0.eq_or_lt with rfl|e1
    --> p : ∀ (z : Space) (x y : ℝ), 0 ≤ a z * x ^ 2 + 2 * b z * x * y + 0 * y ^ 2
    --> I : HI (fun z => st (g 0) ‖z‖ * b z) 0;  e0 : 0 ≤ 0;  di : (2 * b z) ^ 2 - 4 * a z * 0 ≤ 0
    --> ⊢ 0 ≤ χ z * χ z * a z + f z * b z + -mu0 * (st (g 0) ‖z‖ * b z) + 0 * (st a1 ‖z‖ * 1 + mu0 * (st a2 ‖z‖ * -1) + mu0 ^ 2 * (st a3 ‖z‖ * 1))
    · have : b z = 0 := by nlinarith
      simpa [this] using mul_nonneg (mul_self_nonneg (χ z)) a0
    --> e1 : 0 < e
    obtain ⟨k, l⟩ := wpt Fa Rx Rf z (b z) e (mu0*e)
    --> k : 0 ≤ st (fun i => w2 (i / 30)) ‖z‖
    --> l : 0 ≤ (χ z * χ z - st (fun i => w2 (i / 30)) ‖z‖) * b z ^ 2 + f z * b z * e - st (g 0) ‖z‖ * b z * (mu0 * e) + st a1 ‖z‖ * e ^ 2 - st a2 ‖z‖ * e * (mu0 * e) + st a3 ‖z‖ * (mu0 * e) ^ 2
    apply nonneg_of_mul_nonneg_right _ e1
    --> ⊢ 0 ≤ e * (χ z * χ z * a z + f z * b z + -mu0 * (st (g 0) ‖z‖ * b z) + e * (st a1 ‖z‖ * 1 + mu0 * (st a2 ‖z‖ * -1) + mu0 ^ 2 * (st a3 ‖z‖ * 1)))
    linarith [mul_nonneg k (sq_nonneg (b z)), mul_le_mul_of_nonneg_left di (sq_nonneg (χ z))]
  --> H : 0 ≤ d + -mu0 * e + e * (((∫ (x : Space), st a1 ‖x‖ * 1) + mu0 * ∫ (x : Space), st a2 ‖x‖ * -1) + mu0 ^ 2 * ∫ (x : Space), st a3 ‖x‖ * 1)
  obtain ⟨k, m0⟩ := Fa.2.2.2.2.2.2.2.2.2.2.1
  --> k : ∑ i ∈ Finset.range n, vol i * a1 i + mu0 * A2 + mu0 ^ 2 * ∑ i ∈ Finset.range n, vol i * a3 i ≤ mu0
  --> m0 : 0 ≤ mu0
  simp only [mul_one] at H v1 v3
  --> H : 0 ≤ d + -mu0 * e + e * (((∫ (x : Space), st a1 ‖x‖) + mu0 * ∫ (x : Space), st a2 ‖x‖ * -1) + mu0 ^ 2 * ∫ (x : Space), st a3 ‖x‖)
  --> v1 : ∫ (z : Space), st a1 ‖z‖ ≤ ∑ x ∈ Finset.range n, vol x * a1 x
  --> v3 : ∫ (z : Space), st a3 ‖z‖ ≤ ∑ x ∈ Finset.range n, vol x * a3 x
  linarith [mul_le_mul_of_nonneg_left ((add_le_add (add_le_add v1 (mul_le_mul_of_nonneg_left (iA2 Fa) m0)) (mul_le_mul_of_nonneg_left v3 (sq_nonneg mu0))).trans k) e0]
lemma cW (φ) (T : Ts φ) (y) : ∫ z, st (fun i => w2 (i/30)) ‖z‖*(‖z-y‖⁻¹*φ z^2) ≤ ∫ z, ‖z-y‖⁻¹*(M1 (fun z => χ z*χ z) f (fun z => st (g 0) ‖z‖) φ z*φ z) := by
  obtain ⟨y0, y2, hy⟩ := Fa.2.2.2.2.2.2.2.2.2.2.2.1
  --> y0 : ys 0 = 0;  y2 : 2 ≤ ys ny
  --> hy : ∀ k < ny + 1, 0 ≤ mu k ∧ ys k < ys (k + 1) ∧ ∑ i ∈ Finset.range n, vol i * (a1 i / max (r (i + 1)) (ys k)) + mu k * A2 + mu k ^ 2 * ∑ i ∈ Finset.range n, vol i * (a3 i * √(r (i + 1) ^ 2 + ys (k + 1) ^ 2)) ≤ mu k
  obtain ⟨k, σ, kn, s1, lo, up⟩ : ∃ k σ, k < ny+1 ∧ (1:ℝ) ≤ σ ∧ (∀ s ≤ 2, σ*max s (ys k) ≤ max s ‖y‖) ∧ ‖y‖ ≤ σ*ys (k+1) := by
    by_cases l : ys ny ≤ ‖y‖
    --> l : ys ny ≤ ‖y‖
    · have p : 0 < ys ny := by linarith
      refine ⟨ny, ‖y‖/ys ny, by simp, (one_le_div p).2 l, fun s k => ?_, ?_⟩
      --> s : ℝ;  k : s ≤ 2  ⊢ ‖y‖ / ys ny * max s (ys ny) ≤ max s ‖y‖
      · rw [max_eq_right (k.trans y2), div_mul_cancel₀ _ p.ne']; /-> ⊢ ‖y‖ ≤ max s ‖y‖ -/ simp
      --> ⊢ ‖y‖ ≤ ‖y‖ / ys ny * ys (ny + 1)
      · exact (div_mul_cancel₀ _ p.ne').ge.trans (mul_le_mul_of_nonneg_left (hy ny (by simp)).2.1.le (by positivity))
    --> l : ¬ys ny ≤ ‖y‖
    · have this (m) (l : ¬ys m ≤ ‖y‖) : ∃ k < m, ys k ≤ ‖y‖ ∧ ‖y‖ ≤ ys (k+1) := by
        induction m with
        --> l : ¬ys 0 ≤ ‖y‖  ⊢ ∃ k < 0, ys k ≤ ‖y‖ ∧ ‖y‖ ≤ ys (k + 1)
        | zero => simp [y0] at l
        | succ m ih =>
          --> ih : ¬ys m ≤ ‖y‖ → ∃ k < m, ys k ≤ ‖y‖ ∧ ‖y‖ ≤ ys (k + 1);  l : ¬ys (m + 1) ≤ ‖y‖
          --> ⊢ ∃ k < m + 1, ys k ≤ ‖y‖ ∧ ‖y‖ ≤ ys (k + 1)
          by_cases q : ys m ≤ ‖y‖
          --> q : ys m ≤ ‖y‖
          · exact ⟨m, by simp, q, by linarith⟩
          --> q : ¬ys m ≤ ‖y‖
          · exact (ih q).imp fun k q => ⟨by omega, q.2⟩
      obtain ⟨k, a, b, d⟩ := this ny l
      --> k : ℕ;  a : k < ny;  b : ys k ≤ ‖y‖;  d : ‖y‖ ≤ ys (k + 1)
      exact ⟨k, 1, by omega, le_rfl, fun s _ => by rw [one_mul]; gcongr, by linarith⟩
  have s0 : 0 < σ := by linarith
  obtain ⟨m0, -, hk⟩ := hy k kn
  --> m0 : 0 ≤ mu k
  --> hk : ∑ i ∈ Finset.range n, vol i * (a1 i / max (r (i + 1)) (ys k)) + mu k * A2 + mu k ^ 2 * ∑ i ∈ Finset.range n, vol i * (a3 i * √(r (i + 1) ^ 2 + ys (k + 1) ^ 2)) ≤ mu k
  have ld (y : Space) : LocallyIntegrable fun z => ‖z-y‖ := Continuous.locallyIntegrable (by fun_prop)
  have v1 : σ*(∫ z, st a1 ‖z‖*‖z-y‖⁻¹) ≤ ∑ i ∈ Finset.range n, vol i*(a1 i/max (r (i+1)) (ys k)) := by
    rw [rot fun a b => st a1 a*b⁻¹]
    --> ⊢ σ * ∫ (x : Space), st a1 ‖x‖ * ‖x - ‖y‖ • ee 0‖⁻¹ ≤ …
    refine (mul_le_mul_of_nonneg_left (upv Fa (loc1 _) (fun i l => (Fa.2.2.2.1 i l).2.1) (fun i => (max (r (i+1)) ‖y‖)⁻¹) ‖y‖ fun i s a b d => ?_) s0.le).trans ?_
    --> i : ℕ;  s : ℝ;  a : s ≤ r (i + 1);  b : 0 < s;  d : s ≠ ‖y‖
    --> ⊢ s ^ 2 * ∫ (p : ℝ × ℝ), ‖s • om p - ‖y‖ • ee 0‖⁻¹ ∂sg ≤ r (i + 1) ^ 2 * (max (r (i + 1)) ‖y‖)⁻¹
    · have r0 := b.trans_le a
      --> r0 : 0 < r (i + 1)
      rw [newt b (norm_nonneg _) d, ← div_eq_mul_inv, ← div_eq_mul_inv, div_le_div_iff₀ (by positivity) (by positivity), mul_max_of_nonneg _ _ (sq_nonneg _), mul_max_of_nonneg _ _ (sq_nonneg _)]
      --> ⊢ max (s ^ 2 * r (i + 1)) (s ^ 2 * ‖y‖) ≤ max (r (i + 1) ^ 2 * s) (r (i + 1) ^ 2 * ‖y‖)
      exact max_le_max (by nlinarith [mul_pos b r0]) (by gcongr)
    --> ⊢ σ * ∑ i ∈ Finset.range n, vol i * (a1 i * (max (r (i + 1)) ‖y‖)⁻¹) ≤ …
    · rw [Finset.mul_sum]; refine Finset.sum_le_sum fun i l => ?_
      --> i : ℕ;  l : i ∈ Finset.range n
      --> ⊢ σ * (vol i * (a1 i * (max (r (i + 1)) ‖y‖)⁻¹)) ≤ vol i * (a1 i / max (r (i + 1)) (ys k))
      rw [Finset.mem_range] at l
      --> l : i < n
      have r0 := (rnn Fa l.le).trans_lt (rlt Fa l)
      --> r0 : 0 < r (i + 1)
      rw [mul_left_comm, mul_left_comm σ, div_eq_mul_inv]
      --> ⊢ vol i * (a1 i * (σ * (max (r (i + 1)) ‖y‖)⁻¹)) ≤ vol i * (a1 i * (max (r (i + 1)) (ys k))⁻¹)
      refine mul_le_mul_of_nonneg_left (mul_le_mul_of_nonneg_left ?_ (Fa.2.2.2.1 i l).2.1) (mul_nonneg (sub_pos.2 (rlt Fa l)).le (by unfold rho; /-> ⊢ 0 ≤ 4 * π * r (i + 1) ^ 2 -/ positivity))
      --> ⊢ σ * (max (r (i + 1)) ‖y‖)⁻¹ ≤ (max (r (i + 1)) (ys k))⁻¹
      have := lo _ ((rmo Fa (i := i+1) l le_rfl).trans Fa.1.2.1)
      --> this : σ * max (r (i + 1)) (ys k) ≤ max (r (i + 1)) ‖y‖
      field_simp; /-> ⊢ σ * max (r (i + 1)) (ys k) ≤ max (r (i + 1)) ‖y‖ -/ exact this
  have v3 : σ⁻¹*(∫ z, st a3 ‖z‖*‖z-y‖) ≤ ∑ i ∈ Finset.range n, vol i*(a3 i*√(r (i+1)^2+ys (k+1)^2)) := by
    rw [rot fun a b => st a3 a*b, inv_mul_le_iff₀ s0, Finset.mul_sum]
    --> ⊢ ∫ (x : Space), st a3 ‖x‖ * ‖x - ‖y‖ • ee 0‖ ≤ ∑ i ∈ Finset.range n, σ * (vol i * …)
    simp only [mul_left_comm σ]
    --> ⊢ … ≤ ∑ x ∈ Finset.range n, vol x * (a3 x * (σ * √(r (x + 1) ^ 2 + ys (k + 1) ^ 2)))
    refine upv Fa (ld _) (fun i l => (Fa.2.2.2.1 i l).2.2.1) _ 0 fun i s a b _ => mul_le_mul (by gcongr) ((newt2 _ _).trans ?_) (by positivity) (by positivity)
    --> i : ℕ;  s : ℝ;  a : s ≤ r (i + 1);  b : 0 < s;  x✝ : s ≠ 0
    --> ⊢ √(s ^ 2 + ‖y‖ ^ 2) ≤ σ * √(r (i + 1) ^ 2 + ys (k + 1) ^ 2)
    rw [sqrt_le_left (by positivity), mul_pow, sq_sqrt (by positivity), mul_add, ← mul_pow, ← mul_pow]
    --> ⊢ s ^ 2 + ‖y‖ ^ 2 ≤ (σ * r (i + 1)) ^ 2 + (σ * ys (k + 1)) ^ 2
    gcongr; /-> ⊢ s ≤ σ * r (i + 1) -/ nlinarith
  have I := hi (stL Fa (g 0) T.cc.c.locallyIntegrable)
  --> I : HI (fun z => st (g 0) ‖z‖ * φ z) (∫ (x : Space), st (g 0) ‖x‖ * φ x)
  unfold M1
  --> ⊢ … ≤ ∫ (z : Space), ‖z - y‖⁻¹ * (((fun z => χ z * χ z) z * φ z + f z * ∫ (y : Space), (fun z => st (g 0) ‖z‖) y * φ y) * φ z)
  generalize (∫ z, st (g 0) ‖z‖*φ z) = t at *
  --> t : ℝ;  I : HI (fun z => st (g 0) ‖z‖ * φ z) t
  --> ⊢ … ≤ ∫ (z : Space), ‖z - y‖⁻¹ * (((fun z => χ z * χ z) z * φ z + f z * t) * φ z)
  have J := hi ((T.cc.ml ((T.ml (Rx.t.s.mul Rx.t.s)).add (Rf.t.mr (contDiff_const (c := t)))).cc.c).li (loc1 y))
  --> J : HI (fun x => ‖x - y‖⁻¹ * ((χ x * χ x * φ x + f x * t) * φ x)) (∫ (x : Space), ‖x - y‖⁻¹ * ((χ x * χ x * φ x + f x * t) * φ x))
  have K := hi (stL Fa (fun i => w2 (i/30)) (T.cc.sq.li (loc1 y)).locallyIntegrable)
  --> K : HI (fun z => st (fun i => w2 (i / 30)) ‖z‖ * (‖z - y‖⁻¹ * φ z ^ 2)) (∫ (x : Space), st (fun i => w2 (i / 30)) ‖x‖ * (‖x - y‖⁻¹ * φ x ^ 2))
  have H := K.ae ((J.add (I.m (-mu k*t/σ))).add (((((hi (stL Fa a1 (loc1 y))).m σ).add ((hi (stL Fa a2 (locallyIntegrable_const (-1)))).m (mu k))).add (((hi (stL Fa a3 (ld y))).m σ⁻¹).m (mu k^2))).m (t^2/σ))) ((Measure.ae_ne _ y).mono fun z ne => by
    --> z : Space;  ne : z ≠ y
    --> ⊢ … ≤ ‖z - y‖⁻¹ * ((χ z * χ z * φ z + f z * t) * φ z) + -mu k * t / σ * (st (g 0) ‖z‖ * φ z) + t ^ 2 / σ * (σ * (st a1 ‖z‖ * ‖z - y‖⁻¹) + mu k * (st a2 ‖z‖ * -1) + mu k ^ 2 * (σ⁻¹ * (st a3 ‖z‖ * ‖z - y‖)))
    have p := norm_pos_iff.2 (sub_ne_zero.2 ne)
    --> p : 0 < ‖z - y‖
    rw [← sub_nonneg]
    --> ⊢ 0 ≤ … - st (fun i => w2 (i / 30)) ‖z‖ * (‖z - y‖⁻¹ * φ z ^ 2)
    refine (div_nonneg (wpt Fa Rx Rf z (φ z) t (mu k*t*‖z-y‖/σ)).2 p.le).trans_eq ?_
    --> ⊢ ((χ z * χ z - st (fun i => w2 (i / 30)) ‖z‖) * φ z ^ 2 + f z * φ z * t - st (g 0) ‖z‖ * φ z * (mu k * t * ‖z - y‖ / σ) + st a1 ‖z‖ * t ^ 2 - st a2 ‖z‖ * t * (mu k * t * ‖z - y‖ / σ) + st a3 ‖z‖ * (mu k * t * ‖z - y‖ / σ) ^ 2) / ‖z - y‖ = …
    field_simp; ring)
  --> H : ∫ (x : Space), st (fun i => w2 (i / 30)) ‖x‖ * (‖x - y‖⁻¹ * φ x ^ 2) ≤ (∫ (x : Space), ‖x - y‖⁻¹ * ((χ x * χ x * φ x + f x * t) * φ x)) + -mu k * t / σ * t + t ^ 2 / σ * (((σ * ∫ (x : Space), st a1 ‖x‖ * ‖x - y‖⁻¹) + mu k * ∫ (x : Space), st a2 ‖x‖ * -1) + mu k ^ 2 * (σ⁻¹ * ∫ (x : Space), st a3 ‖x‖ * ‖x - y‖))
  have := mul_le_mul_of_nonneg_left ((add_le_add (add_le_add v1 (mul_le_mul_of_nonneg_left (iA2 Fa) m0)) (mul_le_mul_of_nonneg_left v3 (sq_nonneg (mu k)))).trans hk) (show 0 ≤ t^2/σ by positivity)
  --> this : t ^ 2 / σ * (((σ * ∫ (z : Space), st a1 ‖z‖ * ‖z - y‖⁻¹) + mu k * ∫ (z : Space), st a2 ‖z‖ * -1) + mu k ^ 2 * (σ⁻¹ * ∫ (z : Space), st a3 ‖z‖ * ‖z - y‖)) ≤ t ^ 2 / σ * mu k
  linear_combination H+this
lemma ptw {i z} (I : In i ‖z‖) (s0 : 0 < ‖z‖) {δ ε : ℝ} (hd : |δ-dx i| ≤ |dx (i+1)-dx i|) (he : |ε-df i| ≤ |df (i+1)-df i|) (y x t : ℝ) :
    P i*(y*y)+A i*(y*x)+U i*(x*x)+B i*t*y+C i*t*x+-(q2 i+q4 i)*t^2 ≤
    ‖z‖^2*(χ z^2*y^2/2+χ z*δ*x*y+t*ε*y/2-VV (z+OO)*(χ z^2*x^2+f z*t*x)+(scr (i/30)-kap*SP z)*x^2)+1e-8*x^2 := by
  obtain ⟨x0,-,-,c0,c1,c2,-,E1,-,Q1,Q2,-,Q4,k1,k2,k3⟩ := Fa.2.2.1 i I.1
  --> x0 : 0 ≤ xl i;  c0 : 0 ≤ c i;  c1 : c i ≤ r i * xl i;  c2 : (1 - de i) * (r (i + 1) * xh i) ≤ c i
  --> E1 : e1 i ≤ 1 / 2;  Q1 : 0 < q1 i;  Q2 : 0 < q2 i;  Q4 : 0 < q4 i
  --> k1 : (h i * |dx i| + r (i + 1) * |dx (i + 1) - dx i| + de i * |r i * dx i|) ^ 2 ≤ 4 * e1 i * q1 i
  --> k2 : (((r (i + 1) ^ 2 - r i ^ 2) * |df i| + r (i + 1) ^ 2 * |df (i + 1) - df i|) / 2) ^ 2 ≤ 4 * e2 i * q2 i
  --> k3 : ((Vh i - Vl i) / 2 * |vf i| + Vh i * ef i) ^ 2 ≤ 4 * q3 i * q4 i
  obtain ⟨xa, xo, -, xp⟩ := xb Fa Rx I
  --> xa : |χ z| ≤ xh i;  xo : xl i = 0 ∨ xl i ≤ χ z;  xp : 0 < xh i
  have fe : |f z-vf i| ≤ ef i := Rf.val I
  have r0 := rnn Fa I.1.le
  --> r0 : 0 ≤ r i
  have r2 := (rmo Fa (i := i+1) I.1 le_rfl).trans Fa.1.2.1
  --> r2 : r (i + 1) ≤ 2
  have ra := I.2.1
  --> ra : r i ≤ ‖z‖
  have rb := I.2.2.le
  --> rb : ‖z‖ ≤ r (i + 1)
  have r1 := s0.trans_le rb
  --> r1 : 0 < r (i + 1)
  obtain ⟨v0, vl, vh⟩ : 0 ≤ Vl i ∧ Vl i ≤ ‖z‖^2*VV (z+OO) ∧ ‖z‖^2*VV (z+OO) ≤ Vh i := by
    have a : 0 ≤ Vo (r (i+1)+0.001) := by rw [Voe]; /-> ⊢ 0 ≤ ∑ k, Zn k / (Rn k + (r (i + 1) + 1e-3)) -/ exact Finset.sum_nonneg fun k _ => by obtain ⟨a,b,-⟩ := Pnb k z; /-> k : Fin 10;  x✝ : k ∈ Finset.univ;  a : 0 ≤ Zn k;  b : 2.6 ≤ Rn k  ⊢ 0 ≤ Zn k / (Rn k + (r (i + 1) + 1e-3)) -/ exact div_nonneg a (by linarith only [b, r1])
    have b : Vo (r (i+1)+0.001) ≤ ∑ k, Zn k/‖z+OO-Pn k‖ := by
      rw [Voe]; /-> ⊢ ∑ k, Zn k / (Rn k + (r (i + 1) + 1e-3)) ≤ ∑ k, Zn k / ‖z + OO - Pn k‖ -/ exact Finset.sum_le_sum fun k _ => by obtain ⟨a,b,d,e⟩ := Pnb k z; /-> k : Fin 10;  x✝ : k ∈ Finset.univ;  a : 0 ≤ Zn k;  b : 2.6 ≤ Rn k;  d : Rn k + -(‖z‖ + 1e-3) ≤ ‖z + OO - Pn k‖;  e : ‖z + OO - Pn k‖ ≤ Rn k + (‖z‖ + 1e-3)  ⊢ Zn k / (Rn k + (r (i + 1) + 1e-3)) ≤ Zn k / ‖z + OO - Pn k‖ -/ apply div_le_div_of_nonneg_left a <;> linarith only [b,d,e,rb,r2]
    have d : ∑ k, Zn k/‖z+OO-Pn k‖ ≤ Vo (-(r (i+1)+0.001)) := by
      rw [Voe]; /-> ⊢ ∑ k, Zn k / ‖z + OO - Pn k‖ ≤ ∑ k, Zn k / (Rn k + -(r (i + 1) + 1e-3)) -/ exact Finset.sum_le_sum fun k _ => by obtain ⟨a,b,d,e⟩ := Pnb k z; /-> k : Fin 10;  x✝ : k ∈ Finset.univ;  a : 0 ≤ Zn k;  b : 2.6 ≤ Rn k;  d : Rn k + -(‖z‖ + 1e-3) ≤ ‖z + OO - Pn k‖;  e : ‖z + OO - Pn k‖ ≤ Rn k + (‖z‖ + 1e-3)  ⊢ Zn k / ‖z + OO - Pn k‖ ≤ Zn k / (Rn k + -(r (i + 1) + 1e-3)) -/ apply div_le_div_of_nonneg_left a <;> linarith only [b,d,e,rb,r2]
    have := a.trans b
    --> this : 0 ≤ ∑ k, Zn k / ‖z + OO - Pn k‖
    rw [VVe, mul_add, show ‖z‖^2*(8/‖z‖) = 8*‖z‖ by field_simp, Vl, Vh]
    --> ⊢ 0 ≤ 8 * r i + r i ^ 2 * Vo (r (i + 1) + 1e-3) ∧ 8 * r i + r i ^ 2 * Vo (r (i + 1) + 1e-3) ≤ 8 * ‖z‖ + ‖z‖ ^ 2 * ∑ k, Zn k / ‖z + OO - Pn k‖ ∧ 8 * ‖z‖ + ‖z‖ ^ 2 * ∑ k, Zn k / ‖z + OO - Pn k‖ ≤ 8 * r (i + 1) + r (i + 1) ^ 2 * Vo (-(r (i + 1) + 1e-3))
    exact ⟨by positivity, by gcongr, by gcongr⟩
  have sa : r i^2 ≤ ‖z‖^2 := by gcongr
  have sb : ‖z‖^2 ≤ r (i+1)^2 := by gcongr
  have spb : ‖z‖^2*SP z ≤ sp i := by
    unfold SP sp; split_ifs with a b
    --> a : ‖z‖ < 571e-7;  b : r i < 571e-7
    --> ⊢ ‖z‖ ^ 2 * (8 / ‖z‖ - 8 * (3 * 571e-7 ^ 2 - ‖z‖ ^ 2) / (2 * 571e-7 ^ 3)) ≤ max 0 (8 * r (i + 1) - 12 * r i ^ 2 / 571e-7 + 4 * r (i + 1) ^ 4 / 571e-7 ^ 3)
    · have : ‖z‖^4 ≤ r (i+1)^4 := by gcongr
      apply le_max_of_le_right
      --> ⊢ … ≤ … + 4 * r (i + 1) ^ 4 / 571e-7 ^ 3
      rw [mul_sub, show ‖z‖^2*(8/‖z‖) = 8*‖z‖ by field_simp]; norm_num; /-> ⊢ 8 * ‖z‖ ≤ 8 * r (i + 1) - 12 * r i ^ 2 / (571 / 10000000) + 4 * r (i + 1) ^ 4 / (186169411 / 1000000000000000000000) + ‖z‖ ^ 2 * (8 * (978123 / 100000000000000 - ‖z‖ ^ 2) / (186169411 / 500000000000000000000)) -/ linarith only [this, sa, rb]
    --> a : ‖z‖ < 571e-7;  b : ¬r i < 571e-7
    --> ⊢ ‖z‖ ^ 2 * (8 / ‖z‖ - 8 * (3 * 571e-7 ^ 2 - ‖z‖ ^ 2) / (2 * 571e-7 ^ 3)) ≤ 0
    · exact (b (ra.trans_lt a)).elim
    --> a : ¬‖z‖ < 571e-7;  h✝ : r i < 571e-7
    --> ⊢ ‖z‖ ^ 2 * 0 ≤ max 0 (8 * r (i + 1) - 12 * r i ^ 2 / 571e-7 + 4 * r (i + 1) ^ 4 / 571e-7 ^ 3)
    all_goals simp
  generalize ‖z‖ = s at *
  --> s : ℝ;  I : In i s;  s0 : 0 < s;  ra : r i ≤ s;  rb : s ≤ r (i + 1);  vl : Vl i ≤ s ^ 2 * VV (z + OO)
  --> vh : s ^ 2 * VV (z + OO) ≤ Vh i;  sa : r i ^ 2 ≤ s ^ 2;  sb : s ^ 2 ≤ r (i + 1) ^ 2
  --> spb : s ^ 2 * SP z ≤ sp i  ⊢ … ≤ s ^ 2 * … + 1e-8 * x ^ 2
  obtain ⟨θ, t0, t1, td, tc⟩ : ∃ θ : ℝ, 0 ≤ θ ∧ θ ≤ 1 ∧ 1-de i ≤ θ ∧ c i = θ*(s*χ z) := by
    rcases c0.eq_or_lt with e|e
    --> e : 0 = c i
    · exact ⟨0, le_rfl, zero_le_one, nonpos_of_mul_nonpos_left (c2.trans e.ge) (mul_pos r1 xp), by simp [← e]⟩
    --> e : 0 < c i
    have l := c1.trans (mul_le_mul ra (xo.resolve_left fun k => by rw [k] at c1; linarith only [c1, e]) x0 s0.le)
    --> l : c i ≤ s * χ z
    have p := e.trans_le l
    --> p : 0 < s * χ z
    refine ⟨c i/(s*χ z), by positivity, (div_le_one p).2 l, ((le_div_iff₀ (mul_pos r1 xp)).2 c2).trans (div_le_div_of_nonneg_left c0 p ?_), (div_mul_cancel₀ _ p.ne').symm⟩
    --> ⊢ s * χ z ≤ r (i + 1) * xh i
    exact (le_abs_self _).trans (amul (by rwa [abs_of_pos s0]) xa)
  have b1 := amgm ((abs_add_le _ _).trans (add_le_add (perr (x := s) (a := r i) (e := h i) (m := r (i+1)) (by rw [abs_of_nonneg (sub_nonneg.2 ra), h]; gcongr) (by rwa [abs_of_pos s0]) hd)
    (amul (x := 1-θ) (a := de i) (y := r i*dx i) (by rw [abs_of_nonneg (sub_nonneg.2 t1)]; linarith only [td]) le_rfl))) k1 Q1 (s*χ z*y) x
  --> b1 : 0 ≤ e1 i * (s * χ z * y) ^ 2 + (s * δ - r i * dx i + (1 - θ) * (r i * dx i)) * (s * χ z * y) * x + q1 i * x ^ 2
  have b2 := amgm (x := (s^2*ε-r i^2*df i)/2) (by
    --> ⊢ |(s ^ 2 * ε - r i ^ 2 * df i) / 2| ≤ ((r (i + 1) ^ 2 - r i ^ 2) * |df i| + r (i + 1) ^ 2 * |df (i + 1) - df i|) / 2
    rw [abs_div, abs_two]; exact div_le_div_of_nonneg_right (perr (by rw [abs_of_nonneg (sub_nonneg.2 sa)]; linarith only [sb]) (by rwa [abs_sq]) he) zero_le_two) k2 Q2 y t
  --> b2 : 0 ≤ e2 i * y ^ 2 + (s ^ 2 * ε - r i ^ 2 * df i) / 2 * y * t + q2 i * t ^ 2
  have b3 := amgm ((abs_neg _).trans_le (perr (x := s^2*VV (z+OO)) (a := (Vl i+Vh i)/2) (e := (Vh i-Vl i)/2) (m := Vh i) (by rw [abs_le]; constructor <;> linarith only [vl,vh]) (by rwa [abs_of_nonneg (v0.trans vl)]) fe)) k3 Q4 x t
  --> b3 : 0 ≤ q3 i * x ^ 2 + -(s ^ 2 * VV (z + OO) * f z - (Vl i + Vh i) / 2 * vf i) * x * t + q4 i * t ^ 2
  have b4 := mul_nonneg (mul_nonneg (sub_nonneg.2 E1) (sub_nonneg.2 (pow_le_one₀ (n := 2) t0 t1))) (sq_nonneg (s*χ z*y))
  --> b4 : 0 ≤ (1 / 2 - e1 i) * (1 - θ ^ 2) * (s * χ z * y) ^ 2
  have b5 := mul_le_mul vh (sq_le_sq' (abs_le.1 xa).1 (abs_le.1 xa).2) (sq_nonneg _) (v0.trans (vl.trans vh))
  --> b5 : s ^ 2 * VV (z + OO) * χ z ^ 2 ≤ Vh i * xh i ^ 2
  have b6 := min_le_iff.2 (btw sa sb (scr (i/30)))
  --> b6 : min (r i ^ 2 * scr (i / 30)) (r (i + 1) ^ 2 * scr (i / 30)) ≤ s ^ 2 * scr (i / 30)
  have b7 := mul_le_mul_of_nonneg_left spb Fa.2.2.2.2.2.2.2.2.2.2.2.2.1.2.1.le
  --> b7 : kap * (s ^ 2 * SP z) ≤ kap * sp i
  rw [P, A, U, B, C, tc]
  --> ⊢ ((1 / 2 - e1 i) * (θ * (s * χ z)) ^ 2 - e2 i) * (y * y) + θ * (s * χ z) * (r i * dx i) * (y * x) + (min (r i ^ 2 * scr (i / 30)) (r (i + 1) ^ 2 * scr (i / 30)) - Vh i * xh i ^ 2 - q1 i - q3 i - kap * sp i + 1e-8) * (x * x) + r i ^ 2 * df i / 2 * t * y + -((Vl i + Vh i) / 2 * vf i) * t * x + -(q2 i + q4 i) * t ^ 2 ≤ …
  linarith only [b1, b2, b3, b4, mul_le_mul_of_nonneg_right (add_le_add (add_le_add b5 b6) b7) (sq_nonneg x)]
omit Rx Rf in
lemma corner {i s} (I : In i s) (j) (j2 : j < 2) {u v : ℝ×ℝ → ℝ} (cu : Continuous u) (cw : Continuous v) (y m a b d t : ℝ) :
    0 ≤ P i*(y^2+cv sg u u)+A i*(y*m+cv sg u v)+U i*(m^2+cv sg v v)+B i*t*y+C i*t*m-(q2 i+q4 i)*t^2+xl i^2*cv sg v v
    +(QQ (i+1) m a b d t-QQ i m a b d t+(al (i+1)-al i)*cv sg v v)/h i+2*al (i+j)*cv sg u v
    +2*y*LL (i+j) 1 m a b d t+8*π*s^2*m*(g 0 i*LL (i+j) 2 m a b d t+g 1 i*LL (i+j) 3 m a b d t+g 2 i*LL (i+j) 4 m a b d t) := by
  have H := cvp sg cu cw (P i) (A i+2*al (i+j)) (U i+xl i^2+(al (i+1)-al i)/h i) fun x y => by
    --> x : ℝ
    --> ⊢ 0 ≤ P i * x ^ 2 + (A i + 2 * al (i + j)) * x * y + (U i + xl i ^ 2 + (al (i + 1) - al i) / h i) * y ^ 2
    have := psd' (k := 1) (M := high i (i+j)) (Fa.2.2.2.2.2.1 i I.1 j j2) (vec x y 0 0 0 0)
    simp [Finset.sum_range_succ, high, vec] at this; /-> this : 0 ≤ x * P i * x + x * (A i + 2 * al (i + j)) * y + y * (U i + xl i ^ 2 + (al (i + 1) - al i) / h i) * y -/ linear_combination this
  --> H : 0 ≤ P i * cv sg u u + (A i + 2 * al (i + j)) * cv sg u v + (U i + xl i ^ 2 + (al (i + 1) - al i) / h i) * cv sg v v
  have K (k) (k2 : k < 2) : 0 ≤ P i*y^2+A i*y*m+U i*m^2+B i*t*y+C i*t*m-(q2 i+q4 i)*t^2+(QQ (i+1) m a b d t-QQ i m a b d t)/h i
      +2*y*LL (i+j) 1 m a b d t+8*π*r (i+k)^2*m*(g 0 i*LL (i+j) 2 m a b d t+g 1 i*LL (i+j) 3 m a b d t+g 2 i*LL (i+j) 4 m a b d t) := by
    refine (psd' (k := 5) (M := low i (i+j) (i+k)) (Fa.2.2.2.2.2.2.1 i I.1 j j2 k k2) (vec y m a b d t)).trans_eq ?_
    --> ⊢ ∑ i_1 ∈ Finset.range (5 + 1), ∑ j_1 ∈ Finset.range (5 + 1), vec y m a b d t i_1 * low i (i + j) (i + k) i_1 j_1 * vec y m a b d t j_1 = …
    simp [Finset.sum_range_succ, low, vec, QQ, LL, Y, rho]; ring
  have r0 := rnn Fa I.1.le
  --> r0 : 0 ≤ r i
  have k0 := K 0 (by simp)
  --> k0 : 0 ≤ P i * y ^ 2 + A i * y * m + U i * m ^ 2 + B i * t * y + C i * t * m - (q2 i + q4 i) * t ^ 2 + (QQ (i + 1) m a b d t - QQ i m a b d t) / h i + 2 * y * LL (i + j) 1 m a b d t + 8 * π * r (i + 0) ^ 2 * m * (g 0 i * LL (i + j) 2 m a b d t + g 1 i * LL (i + j) 3 m a b d t + g 2 i * LL (i + j) 4 m a b d t)
  rw [add_zero] at k0
  --> k0 : 0 ≤ … + 8 * π * r i ^ 2 * m * …
  rcases btw (pow_le_pow_left₀ r0 I.2.1 2) (pow_le_pow_left₀ (r0.trans I.2.1) I.2.2.le 2) (8*π*m*(g 0 i*LL (i+j) 2 m a b d t+g 1 i*LL (i+j) 3 m a b d t+g 2 i*LL (i+j) 4 m a b d t)) with l|l
  --> l : r i ^ 2 * (8 * π * m * (g 0 i * LL (i + j) 2 m a b d t + g 1 i * LL (i + j) 3 m a b d t + g 2 i * LL (i + j) 4 m a b d t)) ≤ s ^ 2 * (8 * π * m * (g 0 i * LL (i + j) 2 m a b d t + g 1 i * LL (i + j) 3 m a b d t + g 2 i * LL (i + j) 4 m a b d t))
  · linear_combination H+l+k0
  --> l : r (i + 1) ^ 2 * (8 * π * m * (g 0 i * LL (i + j) 2 m a b d t + g 1 i * LL (i + j) 3 m a b d t + g 2 i * LL (i + j) 4 m a b d t)) ≤ s ^ 2 * (8 * π * m * (g 0 i * LL (i + j) 2 m a b d t + g 1 i * LL (i + j) 3 m a b d t + g 2 i * LL (i + j) 4 m a b d t))
  · linear_combination H+l+K 1 (by simp)
omit Rx Rf in
lemma chain {φ F : Space → ℝ} (T : Ts φ) (IF : Integrable F) (o : ∀ z, r n < ‖z‖ → 0 ≤ F z) (t : ℝ) (ht : t = ∫ z, st (g 0) ‖z‖*φ z)
    (H : ∀ i s, In i s → 0 < s → Continuous (fun p => F (s • om p)) ∧ ∀ p, let x := φ (s • om p); let y := fderiv ℝ φ (s • om p) (om p)
      P i*(y*y)+A i*(y*x)+U i*(x*x)+B i*t*y+C i*t*x+-(q2 i+q4 i)*t^2+xl i^2/2*(s^2*(gs φ (s • om p)-y^2)) ≤ s^2*F (s • om p)) :
    0 ≤ (∫ z, F z)+4*π*((∫ z, st (g 1) ‖z‖*φ z)^2+(∫ z, st (g 2) ‖z‖*φ z)^2) := by
  have c1 := T.cc.c
  --> c1 : Continuous φ
  have c2 := T.s.cf
  --> c2 : Continuous (fderiv ℝ φ)
  let m (s : ℝ) := ∫ p, φ (s • om p) ∂sg
  have dm : ∀ s, HasDerivAt m _ s := csd (μ := sg) (by fun_prop) (by fun_prop) (rayd T.s)
  --> dm : ∀ (s : ℝ), HasDerivAt m (∫ (x : ℝ × ℝ), (fderiv ℝ φ (s • om x)) (om x) ∂sg) s
  have dv := cvd (μ := sg) (by fun_prop) (by fun_prop) (rayd T.s)
  --> dv : ∀ (t : ℝ), HasDerivAt (fun t => cv sg (fun x => φ (t • om x)) fun x => φ (t • om x)) (2 * cv sg (fun x => (fderiv ℝ φ (t • om x)) (om x)) fun x => φ (t • om x)) t
  have cm : Continuous m := csc (by fun_prop)
  let Z (k j) := ∑ i ∈ Finset.range j, g k i*∫ s in r i..r (i+1), 4*π*s^2*m s
  have Zn (k) : Z k n = ∫ z, st (g k) ‖z‖*φ z := by
    have this (e : ℝ) := cells Fa ((stL Fa (g k) c1.locallyIntegrable).const_mul e) (fun z l => by simp [stO Fa l.le]) (fun i => e*(g k i*∫ s in r i..r (i+1), 4*π*s^2*m s)) fun i l => by
      --> e : ℝ;  i : ℕ;  l : i < n
      --> ⊢ e * (g k i * ∫ (s : ℝ) in r i..r (i + 1), 4 * π * s ^ 2 * m s) ≤ ∫ (s : ℝ) in r i..r (i + 1), JJ (fun x => e * (st (g k) ‖x‖ * φ x)) s
      simp only [intervalIntegral.integral_of_le (rlt Fa l).le, integral_Ioc_eq_integral_Ioo, ← integral_const_mul]
      --> ⊢ ∫ (a : ℝ) in Ioo (r i) (r (i + 1)), e * (g k i * (4 * π * a ^ 2 * m a)) ∂volume ≤ ∫ (s : ℝ) in Ioo (r i) (r (i + 1)), … ∂volume
      refine (setIntegral_congr_fun measurableSet_Ioo fun s a => ?_).le
      --> s : ℝ;  a : s ∈ Ioo (r i) (r (i + 1))
      --> ⊢ e * (g k i * (4 * π * s ^ 2 * m s)) = JJ (fun x => e * (st (g k) ‖x‖ * φ x)) s
      simp only [JJ, omn ((rnn Fa l.le).trans a.1.le), stI Fa ⟨l, a.1.le, a.2⟩, integral_const_mul, m]; /-> ⊢ e * (g k i * (4 * π * s ^ 2 * ∫ (p : ℝ × ℝ), φ (s • om p) ∂sg)) = 4 * π * s ^ 2 * (e * (g k i * ∫ (p : ℝ × ℝ), φ (s • om p) ∂sg)) -/ ring
    --> this : ∀ (e : ℝ), ∑ i ∈ Finset.range n, e * (g k i * ∫ (s : ℝ) in r i..r (i + 1), 4 * π * s ^ 2 * m s) ≤ ∫ (z : Space), e * (st (g k) ‖z‖ * φ z)
    simp only [← Finset.mul_sum, integral_const_mul] at this
    --> this : ∀ (e : ℝ), e * ∑ i ∈ Finset.range n, g k i * … ≤ e * ∫ (a : Space), st (g k) ‖a‖ * φ a
    simp only [Z]; /-> ⊢ ∑ i ∈ Finset.range n, g k i * ∫ (s : ℝ) in r i..r (i + 1), 4 * π * s ^ 2 * m s = ∫ (z : Space), st (g k) ‖z‖ * φ z -/ linarith [this 1, this (-1)]
  let E (j) := -4*π*(QQ j (m (r j)) (Z 0 j) (Z 1 j) (Z 2 j) t+al j*cv sg (fun p => φ (r j • om p)) (fun p => φ (r j • om p)))
  have S := cells Fa IF o (fun i => E (i+1)-E i) fun i l => by
    --> i : ℕ;  l : i < n  ⊢ E (i + 1) - E i ≤ ∫ (s : ℝ) in r i..r (i + 1), JJ F s
    have dz (k s) := (((Continuous.integral_hasStrictDerivAt (f := fun s => 4*π*s^2*m s) (by fun_prop) (r i) s).hasDerivAt).const_mul (g k i)).const_add (Z k i)
    --> dz : ∀ (k : ℕ) (s : ℝ), HasDerivAt (fun x => Z k i + g k i * ∫ (x : ℝ) in r i..x, 4 * π * x ^ 2 * m x) (g k i * (4 * π * s ^ 2 * m s)) s
    have dL (j k s) := (((((dm s).const_mul (Y j k 1)).fun_add ((dz 0 s).const_mul (Y j k 2))).fun_add ((dz 1 s).const_mul (Y j k 3))).fun_add ((dz 2 s).const_mul (Y j k 4))).add_const (Y j k 5*t)
    let z (k s) := Z k i+g k i*∫ s in r i..s, 4*π*s^2*m s
    let L (j k s) := LL j k (m s) (z 0 s) (z 1 s) (z 2 s) t
    have dQ (j s) : HasDerivAt (fun s => QQ j (m s) (z 0 s) (z 1 s) (z 2 s) t) (2*(∫ p, fderiv ℝ φ (s • om p) (om p) ∂sg)*L j 1 s+8*π*s^2*m s*(g 0 i*L j 2 s+g 1 i*L j 3 s+g 2 i*L j 4 s)) s :=
      ((((((dm s).fun_mul (dL j 1 s)).fun_add ((dz 0 s).fun_mul (dL j 2 s))).fun_add ((dz 1 s).fun_mul (dL j 3 s))).fun_add ((dz 2 s).fun_mul (dL j 4 s))).fun_add ((dL j 5 s).const_mul t)).congr_deriv (by simp [L, LL, Y, z]; /-> j : ℕ;  s : ℝ  ⊢ (long) -/ ring)
    have dE (j s) := (dQ j s).fun_add ((dv s).const_mul (al j))
    --> dE : ∀ (j : ℕ) (s : ℝ), HasDerivAt (fun i => QQ j (m i) (z 0 i) (z 1 i) (z 2 i) t + al j * cv sg (fun x => φ (i • om x)) fun x => φ (i • om x)) ((2 * ∫ (p : ℝ × ℝ), (fderiv ℝ φ (s • om p)) (om p) ∂sg) * L j 1 s + 8 * π * s ^ 2 * m s * (g 0 i * L j 2 s + g 1 i * L j 3 s + g 2 i * L j 4 s) + al j * (2 * cv sg (fun x => (fderiv ℝ φ (s • om x)) (om x)) fun x => φ (s • om x))) s
    have dt (s) := ((hasDerivAt_id' s).sub_const (r i)).div_const (h i)
    --> dt : ∀ (s : ℝ), HasDerivAt (fun x => (x - r i) / h i) (1 / h i) s
    have h0 : 0 < h i := sub_pos.2 (rlt Fa l)
    refine le_trans (le_of_eq ?_) (stor (rlt Fa l).le (fun s => ((((dt s).const_sub 1).fun_mul (dE i s)).fun_add ((dt s).fun_mul (dE (i+1) s))).const_mul (-4*π)) (JJi IF (rnn Fa l.le) (rlt Fa l).le) fun s a => ?_)
    · simp only [E, z, Z, Finset.sum_range_succ, intervalIntegral.integral_same, mul_zero, add_zero, show (r (i+1)-r i)/h i = 1 from div_self h0.ne']; ring
    --> s : ℝ;  a : s ∈ Ioo (r i) (r (i + 1))  ⊢ (long)
    have I : In i s := ⟨l, a.1.le, a.2⟩
    obtain ⟨cF, le⟩ := H i s I ((rnn Fa l.le).trans_lt a.1)
    --> cF : Continuous fun p => F (s • om p)
    --> le : ∀ (p : ℝ × ℝ), let x := φ (s • om p); let y := (fderiv ℝ φ (s • om p)) (om p); P i * (y * y) + A i * (y * x) + U i * (x * x) + B i * t * y + C i * t * x + -(q2 i + q4 i) * t ^ 2 + xl i ^ 2 / 2 * (s ^ 2 * (gs φ (s • om p) - y ^ 2)) ≤ s ^ 2 * F (s • om p)
    --> ⊢ (long)
    have cu : Continuous fun p => fderiv ℝ φ (s • om p) (om p) := by fun_prop
    have cw : Continuous fun p => φ (s • om p) := by fun_prop
    dsimp only at le
    --> le : ∀ (p : ℝ × ℝ), P i * ((fderiv ℝ φ (s • om p)) (om p) * (fderiv ℝ φ (s • om p)) (om p)) + A i * ((fderiv ℝ φ (s • om p)) (om p) * φ (s • om p)) + U i * (φ (s • om p) * φ (s • om p)) + B i * t * (fderiv ℝ φ (s • om p)) (om p) + C i * t * φ (s • om p) + -(q2 i + q4 i) * t ^ 2 + xl i ^ 2 / 2 * (s ^ 2 * (gs φ (s • om p) - (fderiv ℝ φ (s • om p)) (om p) ^ 2)) ≤ s ^ 2 * F (s • om p)
    --> ⊢ (long)
    have M := integral_mono (μ := sg) (csi (by unfold gs; fun_prop)) ((csi cF).const_mul (s^2)) le
    --> M : ∫ (x : ℝ × ℝ), P i * ((fderiv ℝ φ (s • om x)) (om x) * (fderiv ℝ φ (s • om x)) (om x)) + A i * ((fderiv ℝ φ (s • om x)) (om x) * φ (s • om x)) + U i * (φ (s • om x) * φ (s • om x)) + B i * t * (fderiv ℝ φ (s • om x)) (om x) + C i * t * φ (s • om x) + -(q2 i + q4 i) * t ^ 2 + xl i ^ 2 / 2 * (s ^ 2 * (gs φ (s • om x) - (fderiv ℝ φ (s • om x)) (om x) ^ 2)) ∂sg ≤ ∫ (x : ℝ × ℝ), s ^ 2 * F (s • om x) ∂sg
    --> ⊢ (long)
    rw [integral_add (csi (by fun_prop)) (csi (by unfold gs; fun_prop)), csq sg cu cw, integral_const_mul (xl i^2/2)] at M
    replace M := (add_le_add le_rfl (mul_le_mul_of_nonneg_left (poin T.s s) (show 0 ≤ xl i^2/2 by positivity))).trans M
    rw [integral_const_mul] at M
    have K (j j2) := corner Fa I j j2 cu cw (∫ p, fderiv ℝ φ (s • om p) (om p) ∂sg) (m s) (z 0 s) (z 1 s) (z 2 s) t
    have k0 := mul_nonneg (show 0 ≤ 1-(s-r i)/h i by rw [sub_nonneg, div_le_one h0, h]; linarith only [a.2]) (K 0 (by simp))
    have k1 := mul_nonneg (div_nonneg (sub_nonneg.2 a.1.le) h0.le) (K 1 (by simp))
    have := mul_le_mul_of_nonneg_left (add_le_add (add_le_add k0 k1) M) pi_pos.le
    simp only [add_zero, cv, L, m, JJ] at this ⊢
    linear_combination 4*this
  --> S : ∑ i ∈ Finset.range n, (E (i + 1) - E i) ≤ ∫ (z : Space), F z
  rw [Finset.sum_range_sub] at S
  --> S : E n - E 0 ≤ ∫ (z : Space), F z
  obtain ⟨p1,p2,p3,p4,p5⟩ := Fa.2.2.2.2.2.2.2.1
  --> p1 : al 0 = 0;  p2 : al n = 0;  p3 : Yd 0 0 = 0;  p4 : Yd 0 10 = 0;  p5 : 0 ≤ Yd 0 14
  have yn := Fa.2.2.2.2.2.2.2.2.1
  --> yn : ∀ k < 15, Yd n k = if k = 2 ∨ k = 14 then Yd n 2 else if k = 11 then -Yd n 2 else ↑(if k = 5 ∨ k = 9 then 1 else 0)
  generalize Yd n 2 = big at yn
  --> big : ℝ
  --> yn : ∀ k < 15, Yd n k = if k = 2 ∨ k = 14 then big else if k = 11 then -big else ↑(if k = 5 ∨ k = 9 then 1 else 0)
  have Z0 (k) : Z k 0 = 0 := by simp [Z]
  simp [E, Zn, Z0, QQ, LL, Y, p1, p2, p3, p4, yn, ← ht] at S
  --> S : 4 * π * (t * (Yd 0 14 * t)) ≤ 4 * π * (((∫ (z : Space), st (g 1) ‖z‖ * φ z) * ∫ (z : Space), st (g 1) ‖z‖ * φ z) + (∫ (z : Space), st (g 2) ‖z‖ * φ z) * ∫ (z : Space), st (g 2) ‖z‖ * φ z) + ∫ (z : Space), F z
  linarith only [S, mul_nonneg (mul_nonneg pi_pos.le p5) (sq_nonneg t)]
lemma cert : Cert (fun z => VV (z+OO)) (fun z => kap*SP z) (fun z => χ z*χ z) f (fun z => st (g 0) ‖z‖)
    (fun z => st (fun i => √(4*π)*g 1 i) ‖z‖) (fun z => st (fun i => √(4*π)*g 2 i) ‖z‖) (fun z => st (fun i => w2 (i/30)) ‖z‖)
    (fun k z => st (fun i => G k (i/30)) ‖z‖) (fun k => mm k) lam := by
  refine ⟨Rx.t.ml Rx.t.s, Rf.t, stB _, stB _, stB _, stB _, fun _ => stB _, cK Fa Rx Rf, cW Fa Rx Rf, fun x y => ?_, fun φ T => ?_⟩
  --> x y : Space
  --> ⊢ ‖x - y‖ * ∑ k, st (fun i => G (↑k) (i / 30)) ‖x‖ * st (fun i => G (↑k) (i / 30)) ‖y‖ ≤ st (fun i => w2 (i / 30)) ‖x‖ + st (fun i => w2 (i / 30)) ‖y‖
  · rcases rcs Fa x with o|⟨i, I⟩
    --> o : r n ≤ ‖x‖
    · simpa [stO Fa o] using (wpt Fa Rx Rf y 0 0 0).1
    --> i : ℕ;  I : In i ‖x‖
    rcases rcs Fa y with o|⟨j, J⟩
    --> o : r n ≤ ‖y‖
    · simpa [stO Fa o] using (wpt Fa Rx Rf x 0 0 0).1
    --> j : ℕ;  J : In j ‖y‖
    simp only [stI Fa I, stI Fa J]
    --> ⊢ ‖x - y‖ * ∑ x, G (↑x) (i / 30) * G (↑x) (j / 30) ≤ w2 (i / 30) + w2 (j / 30)
    have b {i s} (I : In i s) : i/30 < nb ∧ s ≤ r (30*(i/30)+30) := by
      have : i < 90000 := by simpa only [n] using I.1
      exact ⟨by unfold nb; omega, I.2.2.le.trans (rmo Fa (by omega) (by unfold n; /-> ⊢ 30 * (i / 30) + 30 ≤ 90000 -/ omega))⟩
    have := Fa.2.2.2.2.2.2.2.2.2.1 _ (b I).1 _ (b J).1
    --> this : (∑ k ∈ Finset.range 21, G k (i / 30) * G k (j / 30)) * (r (30 * (i / 30) + 30) + r (30 * (j / 30) + 30)) ≤ w2 (i / 30) + w2 (j / 30)
    rw [Finset.sum_range] at this
    --> this : (∑ i_1, G (↑i_1) (i / 30) * G (↑i_1) (j / 30)) * … ≤ w2 (i / 30) + w2 (j / 30)
    rcases btw (norm_nonneg (x-y)) (norm_sub_le_of_le (b I).2 (b J).2) (-∑ k : Fin 21, G k (i/30)*G k (j/30)) with l|l <;>
      linarith [(Fa.2.2.2.1 i I.1).2.2.2, (Fa.2.2.2.1 j J.1).2.2.2]
  --> φ : Space → ℝ;  T : Ts φ  ⊢ (long)
  have sm (a : ℝ) (v s) : st (fun i => a*v i) s = a*st v s := by simp [st, Finset.mul_sum]
  obtain ⟨t, ht⟩ : ∃ t, t = ∫ z, st (g 0) ‖z‖*φ z := ⟨_, rfl⟩
  have eM : M1 (fun z => χ z*χ z) f (fun z => st (g 0) ‖z‖) φ = fun z => χ z*χ z*φ z+f z*t := by rw [ht]; /-> ⊢ … = fun z => χ z * χ z * φ z + f z * ∫ (z : Space), st (g 0) ‖z‖ * φ z -/ rfl
  generalize M1 _ _ _ _ = M at *
  --> M : Space → ℝ;  eM : M = fun z => χ z * χ z * φ z + f z * t  ⊢ (long)
  have TM : Ts M := eM ▸ (T.ml (Rx.t.s.mul Rx.t.s)).add (Rf.t.mr (contDiff_const (c := t)))
  have dM (z v) : fderiv ℝ M z v = χ z^2*fderiv ℝ φ z v+2*χ z*φ z*fderiv ℝ χ z v+t*fderiv ℝ f z v := by
    rw [eM, ((((Rx.t.s.df z).fun_mul (Rx.t.s.df z)).fun_mul (T.s.df z)).fun_add ((Rf.t.s.df z).mul_const t)).fderiv]; simp; /-> ⊢ χ z * χ z * (fderiv ℝ φ z) v + (φ z * (χ z * (fderiv ℝ χ z) v) + φ z * (χ z * (fderiv ℝ χ z) v)) = … -/ ring
  have iV : Integrable fun z => VV (z+OO)*(M z*φ z) := by simpa using ((((T.ml TM.s).tr (-OO)).cc.li VVp.2.1).comp_add_right OO)
  have i1 : Integrable fun z => (∑ k, fderiv ℝ M z (ee k)*fderiv ℝ φ z (ee k))/2-VV (z+OO)*(M z*φ z) :=
    ((integrable_finset_sum _ fun k _ => ((T.d _).ml (TM.s.cd _)).i).div_const 2).sub iV
  have i2 : Integrable fun z => lam*φ z^2+∑ k : Fin 21, (mm k*(st (fun i => G k (i/30)) ‖z‖*φ z^2)-st (fun i => G k (i/30)) ‖z‖*(st (fun i => G k (i/30)) ‖z‖*φ z^2)/2) :=
    (T.cc.sq.i.const_mul _).add (integrable_finset_sum _ fun k _ =>
      have J := stL Fa (fun i => G k (i/30)) T.cc.sq.c.locallyIntegrable
      (J.const_mul _).sub ((stL Fa _ J.locallyIntegrable).div_const 2))
  have i3 : Integrable fun z => kap*SP z*φ z^2 := by simpa using T.cc.sq.li ((SPl 0).smul kap)
  have IF := (((hi i1).add (hi i2)).add ((hi i3).m (-1))).add ((hi (T.cc.sq.li (locp 2 (by simp)))).m 1e-8)
  have H := chain Fa T IF.i (fun z o => ?_) t ht (fun i s I s0 => ⟨?_, fun p => ?_⟩)
  · rw [IF.e] at H
    simp only [sm, mul_assoc (√(4*π)), integral_const_mul, mul_pow, sq_sqrt (show 0 ≤ 4*π by positivity)]
    linarith [hardy T]
  --> z : Space;  o : r n < ‖z‖
  --> ⊢ 0 ≤ (∑ k, (fderiv ℝ M z) (ee k) * (fderiv ℝ φ z) (ee k)) / 2 - VV (z + OO) * (M z * φ z) + (lam * φ z ^ 2 + ∑ k, (mm ↑k * (st (fun i => G (↑k) (i / 30)) ‖z‖ * φ z ^ 2) - st (fun i => G (↑k) (i / 30)) ‖z‖ * (st (fun i => G (↑k) (i / 30)) ‖z‖ * φ z ^ 2) / 2)) + -1 * (kap * SP z * φ z ^ 2) + 1e-8 * ((‖z‖ ^ 2)⁻¹ * φ z ^ 2)
  · obtain ⟨l0,-,r1,-⟩ := Fa.2.2.2.2.2.2.2.2.2.2.2.2.1
    --> l0 : 0 ≤ lam;  r1 : 1 ≤ r n
    have : SP z = 0 := if_neg (by linarith)
    simp only [dM]
    --> ⊢ 0 ≤ (∑ x, (χ z ^ 2 * (fderiv ℝ φ z) (ee x) + 2 * χ z * φ z * (fderiv ℝ χ z) (ee x) + t * (fderiv ℝ f z) (ee x)) * (fderiv ℝ φ z) (ee x)) / 2 - VV (z + OO) * (M z * φ z) + … + -1 * (kap * SP z * φ z ^ 2) + 1e-8 * ((‖z‖ ^ 2)⁻¹ * φ z ^ 2)
    simp [eM, Rx.o z o.le, Rf.o z o.le, stO Fa o.le, this]; /-> ⊢ 0 ≤ lam * φ z ^ 2 + 1e-8 * ((‖z‖ ^ 2)⁻¹ * φ z ^ 2) -/ positivity
  --> i : ℕ;  s : ℝ;  I : In i s;  s0 : 0 < s  ⊢ (long)
  · have cV : Continuous fun p => ∑ k, Zn k/‖s • om p+OO-Pn k‖ := continuous_finset_sum _ fun k _ => continuous_const.div (by fun_prop) fun p => by
      --> k : Fin 10;  x✝ : k ∈ Finset.univ;  p : ℝ × ℝ  ⊢ ‖s • om p + OO - Pn k‖ ≠ 0
      obtain ⟨-,a,b,-⟩ := Pnb k (s • om p)
      --> a : 2.6 ≤ Rn k;  b : Rn k + -(‖s • om p‖ + 1e-3) ≤ ‖s • om p + OO - Pn k‖
      rw [omn s0.le] at b
      --> b : Rn k + -(s + 1e-3) ≤ ‖s • om p + OO - Pn k‖
      apply ne_of_gt; /-> ⊢ 0 < ‖s • om p + OO - Pn k‖ -/ linarith [I.2.2, (rmo Fa (i := i+1) I.1 le_rfl).trans Fa.1.2.1]
    have := T.cc.c; have := T.s.cf; have := TM.cc.c; have := TM.s.cf
    --> this✝² : Continuous φ;  this✝¹ : Continuous (fderiv ℝ φ);  this✝ : Continuous M
    --> this : Continuous (fderiv ℝ M)  ⊢ (long)
    simp only [SP, VVe, omn s0.le]
    exact (((Continuous.fun_sub (by fun_prop) ((continuous_const.fun_add cV).fun_mul (by fun_prop))).fun_add (by fun_prop)).fun_add (by fun_prop)).fun_add (by fun_prop)
  --> i : ℕ;  s : ℝ;  I : In i s;  s0 : 0 < s;  p : ℝ × ℝ  ⊢ (long)
  · have e := omn s0.le p
    --> e : ‖s • om p‖ = s  ⊢ (long)
    have J : In i ‖s • om p‖ := by rwa [e]
    obtain ⟨δ, d1, d2⟩ := Rx.der J
    --> δ : ℝ;  d1 : |δ - dx i| ≤ |dx (i + 1) - dx i|
    --> d2 : ∀ (k : Fin 3), (fderiv ℝ χ (s • om p)) (ee k) = δ * ((s • om p).ofLp k / ‖s • om p‖)  ⊢ (long)
    obtain ⟨ε, d3, d4⟩ := Rf.der J
    --> ε : ℝ;  d3 : |ε - df i| ≤ |df (i + 1) - df i|
    --> d4 : ∀ (k : Fin 3), (fderiv ℝ f (s • om p)) (ee k) = ε * ((s • om p).ofLp k / ‖s • om p‖)  ⊢ (long)
    have a := ptw Fa Rx Rf J (by rwa [e]) d1 d3 (fderiv ℝ φ (s • om p) (om p)) (φ (s • om p)) t
    have b := mul_nonneg (mul_nonneg (sub_nonneg.2 (xb Fa Rx J).2.2.1) (sub_nonneg.2 (gsle φ (s • om p) p))) (sq_nonneg s)
    --> b : 0 ≤ (χ (s • om p) ^ 2 - xl i ^ 2) * (gs φ (s • om p) - (fderiv ℝ φ (s • om p)) (om p) ^ 2) * s ^ 2
    --> ⊢ (long)
    have u (k) : (s • om p) k/s = om p k := by simp [s0.ne']
    have v (x : ℝ) : lam*x+∑ k : Fin 21, (mm k*(G k (i/30)*x)-G k (i/30)*(G k (i/30)*x)/2) = scr (i/30)*x := by
      rw [scr, Finset.sum_range, add_mul, Finset.sum_mul]; congr 1; /-> ⊢ … = ∑ i_1, (mm ↑i_1 * G (↑i_1) (i / 30) - G (↑i_1) (i / 30) ^ 2 / 2) * x -/ exact Finset.sum_congr rfl fun _ _ => by ring
    have w : s^2*(s^2)⁻¹ = 1 := by field_simp
    simp only [dM, d2, d4, e, u, stI Fa I, v]
    simp only [eM, e, lex _ (om p), gs, Fin.sum_univ_three] at a b ⊢
    --> b : 0 ≤ (χ (s • om p) ^ 2 - xl i ^ 2) * ((fderiv ℝ φ (s • om p)) (ee 0) ^ 2 + (fderiv ℝ φ (s • om p)) (ee 1) ^ 2 + (fderiv ℝ φ (s • om p)) (ee 2) ^ 2 - ((om p).ofLp 0 * (fderiv ℝ φ (s • om p)) (ee 0) + (om p).ofLp 1 * (fderiv ℝ φ (s • om p)) (ee 1) + (om p).ofLp 2 * (fderiv ℝ φ (s • om p)) (ee 2)) ^ 2) * s ^ 2
    --> ⊢ (long)
    linear_combination a+(1/2)*b-(1/100000000)*φ (s • om p)^2*w
end
theorem main : Facts → Claim (0) ∧ ¬Claim (0.000021697624) := by
  intro Fa
  --> Fa : Facts
  obtain ⟨a,b,d,a',b',d'⟩ := Fa.2.1
  --> a : dx 0 = 0;  b : dx 1 = 0;  d : dx n = 0;  a' : df 0 = 0;  b' : df 1 = 0;  d' : df n = 0
  have ix {i} (l : i < n) : n-i = n-(i+1)+1 ∧ n-(n-(i+1)+1) = i := by omega
  obtain ⟨χ, Rx⟩ := mkRad Fa vx dx a b d (by rw [vx, bx]; simp) fun i l => by
    --> i : ℕ;  l : i < n  ⊢ vx (i + 1) = vx i + h i * (dx i + dx (i + 1)) / 2
    rw [vx, vx, (ix l).1, bx.eq_def (_+1)]; /-> ⊢ bx (n - (i + 1)) = (if n - (i + 1) + 1 = 0 then 0 else bx (n - (i + 1) + 1 - 1) - h (n - (n - (i + 1) + 1)) * (dx (n - (n - (i + 1) + 1)) + dx (n - (n - (i + 1) + 1) + 1)) / 2) + h i * (dx i + dx (i + 1)) / 2 -/ simp [(ix l).2]
  --> χ : Space → ℝ;  Rx : Rad χ vx dx
  obtain ⟨f, Rf⟩ := mkRad Fa vf df a' b' d' (by rw [vf, bf]; simp) fun i l => by
    --> i : ℕ;  l : i < n  ⊢ vf (i + 1) = vf i + h i * (df i + df (i + 1)) / 2
    rw [vf, vf, (ix l).1, bf.eq_def (_+1)]; /-> ⊢ bf (n - (i + 1)) = (if n - (i + 1) + 1 = 0 then 0 else bf (n - (i + 1) + 1 - 1) - h (n - (n - (i + 1) + 1)) * (df (n - (n - (i + 1) + 1)) + df (n - (n - (i + 1) + 1) + 1)) / 2) + h i * (df i + df (i + 1)) / 2 -/ simp [(ix l).2]
  --> f : Space → ℝ;  Rf : Rad f vf df
  obtain ⟨-,k0,-,co⟩ := Fa.2.2.2.2.2.2.2.2.2.2.2.2.1
  --> k0 : 0 < kap;  co : cost < kap * 21697624e-12
  refine final ((cert Fa Rx Rf).tr OO) k0 (lt_of_le_of_lt ?_ co)
  --> ⊢ (3e-2 + 34 * lam + ∑ k, mm ↑k ^ 2 / 2 + 2 * ∫ (z : Space), st (fun i => √(4 * π) * g 1 i) ‖z - OO‖ ^ 2) + 2 * ∫ (z : Space), st (fun i => √(4 * π) * g 2 i) ‖z - OO‖ ^ 2 ≤ cost
  have p (k) : ∫ z, st (fun i => √(4*π)*g k i) ‖z-OO‖^2 ≤ 4*π*∑ i ∈ Finset.range n, vol i*g k i^2 := by
    have := upv Fa (v := fun i => g k i^2) (locallyIntegrable_const 1) (fun _ _ => sq_nonneg _) (fun _ => 1) 0 fun i s a b _ => by simp; /-> i : ℕ;  s : ℝ;  a : s ≤ r (i + 1);  b : 0 < s;  x✝ : s ≠ 0  ⊢ s ^ 2 ≤ r (i + 1) ^ 2 -/ gcongr
    --> this : ∫ (z : Space), st (fun i => g k i ^ 2) ‖z‖ * 1 ≤ ∑ i ∈ Finset.range n, vol i * (g k i ^ 2 * 1)
    simp only [mul_one] at this
    --> this : ∫ (z : Space), st (fun i => g k i ^ 2) ‖z‖ ≤ ∑ x ∈ Finset.range n, vol x * g k x ^ 2
    refine le_trans (le_of_eq ?_) (mul_le_mul_of_nonneg_left this (by positivity))
    --> ⊢ … = 4 * π * ∫ (z : Space), st (fun i => g k i ^ 2) ‖z‖
    rw [integral_sub_right_eq_self (fun z => st (fun i => √(4*π)*g k i) ‖z‖^2) OO, ← integral_const_mul]
    --> ⊢ ∫ (x : Space), st (fun i => √(4 * π) * g k i) ‖x‖ ^ 2 ∂volume = ∫ (a : Space), 4 * π * st (fun i => g k i ^ 2) ‖a‖
    congr 1; funext z
    --> z : Space  ⊢ st (fun i => √(4 * π) * g k i) ‖z‖ ^ 2 = 4 * π * st (fun i => g k i ^ 2) ‖z‖
    rcases rcs Fa z with o|⟨i, I⟩
    --> o : r n ≤ ‖z‖
    · simp [stO Fa o]
    --> i : ℕ;  I : In i ‖z‖
    · simp only [stI Fa I, mul_pow, sq_sqrt (show 0 ≤ 4*π by positivity)]
  rw [cost, Finset.sum_range (n := 21)]
  --> ⊢ … ≤ 3e-2 + 34 * lam + ∑ i, mm ↑i ^ 2 / 2 + 8 * π * (∑ i ∈ Finset.range n, vol i * g 1 i ^ 2 + ∑ i ∈ Finset.range n, vol i * g 2 i ^ 2)
  linarith [p 1, p 2]
```
